# Three negative kaons and one neon-20 nucleus: energy: bounds proved in Lean

## Problem

I want rigorous lower and upper bounds on the ground-state energy of three negative kaons and one neon-20 nucleus, in hartree. The Hamiltonian is the nonrelativistic Coulomb one for point charges, with no other interaction. All the particles move, and the Lean file below gives their masses in electron masses. Each negative kaon is a boson of spin 0.

## Result

The exact value is between -124228.963310 and -124228.963263. The bounds differ by 3.8e-10 of the size of the lower one.

## The claim in Lean 4

```lean
import Mathlib

open MeasureTheory

abbrev Space := EuclideanSpace ℝ (Fin 3)

/-- `N` quantum particles: their masses, their potential energy, and a condition on their wave function. -/
structure Particles (N : ℕ) where
  mass : Fin N → ℝ
  potential : (Fin N → Space) → ℝ
  Allowed : ((Fin N → Space) → ℝ) → Prop

def Particles.IsState {N : ℕ} (S : Particles N) (ψ : (Fin N → Space) → ℝ) : Prop :=
  ContDiff ℝ (⊤ : ℕ∞) ψ ∧ HasCompactSupport ψ ∧ S.Allowed ψ ∧ ∫ x, ψ x ^ 2 = 1

noncomputable def kinetic {N : ℕ} (mass : Fin N → ℝ) (ψ : (Fin N → Space) → ℝ)
    (x : Fin N → Space) : ℝ :=
  ∑ i, ∑ k, fderiv ℝ ψ x (Pi.single i (EuclideanSpace.single k 1)) ^ 2 / (2 * mass i)

noncomputable def Particles.energy {N : ℕ} (S : Particles N) (ψ : (Fin N → Space) → ℝ) : ℝ :=
  ∫ x, (kinetic S.mass ψ x + S.potential x * ψ x ^ 2)

noncomputable def Particles.groundEnergy {N : ℕ} (S : Particles N) : ℝ :=
  sInf (S.energy '' {ψ | S.IsState ψ})

/-- The Pauli principle for electrons, of which the first `up` have spin up and the rest spin down. -/
def Pauli {N : ℕ} (up : ℕ) (ψ : (Fin N → Space) → ℝ) : Prop :=
  ∀ i j : Fin N, i ≠ j → (i.val < up ↔ j.val < up) → ∀ x, ψ (x ∘ Equiv.swap i j) = -ψ x

/-- The Coulomb energy of electrons at `x`, among nuclei given as (charge, position). -/
noncomputable def coulomb {N : ℕ} (nuclei : List (ℝ × Space)) (x : Fin N → Space) : ℝ :=
  ∑ i, ((∑ j ∈ Finset.Iio i, 1 / ‖x i - x j‖) - (nuclei.map fun n => n.1 / ‖x i - n.2‖).sum)

/-- The Coulomb repulsion of the nuclei, with each pair counted once. -/
noncomputable def nuclearRepulsion : List (ℝ × Space) → ℝ
  | [] => 0
  | n :: rest => (rest.map fun m => n.1 * m.1 / ‖n.2 - m.2‖).sum + nuclearRepulsion rest

/-- `N` electrons, `up` of them with spin up, among fixed nuclei. -/
noncomputable def molecule (N up : ℕ) (nuclei : List (ℝ × Space)) : Particles N where
  mass _ := 1
  potential x := coulomb nuclei x + nuclearRepulsion nuclei
  Allowed := Pauli up

/-- The same particles, with a further condition on their wave function. -/
def Particles.restrict {N : ℕ} (S : Particles N) (P : ((Fin N → Space) → ℝ) → Prop) : Particles N :=
  { S with Allowed := fun ψ => S.Allowed ψ ∧ P ψ }

/-- The same particles, with `V` added to their potential energy. -/
def Particles.perturb {N : ℕ} (S : Particles N) (V : (Fin N → Space) → ℝ) : Particles N :=
  { S with potential := fun x => S.potential x + V x }

/-- The energy levels, by the min-max principle. They are counted from 0, with multiplicity. -/
noncomputable def Particles.level {N : ℕ} (S : Particles N) (k : ℕ) : ℝ :=
  sInf {E | ∃ ψ : Fin (k + 1) → (Fin N → Space) → ℝ, ∀ c : Fin (k + 1) → ℝ, ∑ a, c a ^ 2 = 1 →
    S.IsState (∑ a, c a • ψ a) ∧ S.energy (∑ a, c a • ψ a) ≤ E}

noncomputable def mean {N : ℕ} (f ψ : (Fin N → Space) → ℝ) : ℝ :=
  ∫ x, f x * ψ x ^ 2

/-- The value of `A` in the ground state, or its least value if there are several: the lower limit of
`A ψ` as the energy of `ψ` tends to the lowest. -/
noncomputable def Particles.groundValue {N : ℕ} (S : Particles N) (A : ((Fin N → Space) → ℝ) → ℝ) : ℝ :=
  sSup {a | ∃ ε > 0, ∀ ψ, S.IsState ψ → S.energy ψ ≤ S.groundEnergy + ε → a ≤ A ψ}

/-- Moving point charges, among any fixed nuclei. Particles with the same label are identical and have
the same spin projection. They are bosons if that label is in `bosons`, and otherwise fermions. -/
noncomputable def moving (N : ℕ) (mass charge : Fin N → ℝ) (label : Fin N → ℕ) (bosons : List ℕ)
    (fixed : List (ℝ × Space)) : Particles N where
  mass := mass
  potential x := (∑ i, ((∑ j ∈ Finset.Iio i, charge i * charge j / ‖x i - x j‖) +
    (fixed.map fun n => charge i * n.1 / ‖x i - n.2‖).sum)) + nuclearRepulsion fixed
  Allowed ψ := ∀ i j, i ≠ j → label i = label j →
    ∀ x, ψ (x ∘ Equiv.swap i j) = if label i ∈ bosons then ψ x else -ψ x

noncomputable def particles : Particles 4 :=
  moving 4
    (mass := ![966.1, 966.1, 966.1, 36434])
    (charge := ![-1, -1, -1, 10])
    (label := ![0, 0, 0, 1])
    (bosons := [0]) (fixed := [])

noncomputable def quantity : ℝ :=
  particles.groundEnergy

def Claim (bound : ℝ) : Prop :=
  bound ≤ quantity
```

## Numerical facts

These assertions were checked in ball arithmetic. The proof assumes them, as the proposition `Facts` about exact real numbers, with their definitions in the namespace `Numerics`. A body of `...` stands for an array in the certificate.

```python
def size() -> Nat: ...
def ww(i: Nat, p: Nat) -> Real: ...
def cc(i: Nat) -> Real: ...
def nD(a0: Real, a1: Real, a2: Real, a3: Real, a4: Real, a5: Real) -> Real:
    return a0*(a1*(a2 + a4 + a5) + a2*(a3 + a5) + a3*(a4 + a5) + a4*a5) + a1*(a2*(a3 + a4) + a3*(a4 + a5) + a4*a5) + a2*(a3*(a4 + a5) + a4*a5)
def nd(p: Nat, a0: Real, a1: Real, a2: Real, a3: Real, a4: Real, a5: Real) -> Real:
    return (a1*(a2 + a4 + a5) + a2*(a3 + a5) + a3*(a4 + a5) + a4*a5) if p == 0 else (a0*(a2 + a4 + a5) + a2*(a3 + a4) + a3*(a4 + a5) + a4*a5) if p == 1 else (a0*(a1 + a3 + a5) + a1*(a3 + a4) + a3*(a4 + a5) + a4*a5) if p == 2 else (a0*(a2 + a4 + a5) + a1*(a2 + a4 + a5) + a2*(a4 + a5)) if p == 3 else (a0*(a1 + a3 + a5) + a1*(a2 + a3 + a5) + a2*(a3 + a5)) if p == 4 else (a0*(a1 + a2 + a3 + a4) + a1*(a3 + a4) + a2*(a3 + a4))
def ne(p: Nat, q: Nat, a0: Real, a1: Real, a2: Real, a3: Real, a4: Real, a5: Real) -> Real:
    return ((real(0)) if q == 0 else (a2 + a4 + a5) if q == 1 else (a1 + a3 + a5) if q == 2 else (a2 + a4 + a5) if q == 3 else (a1 + a3 + a5) if q == 4 else (a1 + a2 + a3 + a4)) if p == 0 else ((a2 + a4 + a5) if q == 0 else (real(0)) if q == 1 else (a0 + a3 + a4) if q == 2 else (a2 + a4 + a5) if q == 3 else (a0 + a2 + a3 + a5) if q == 4 else (a0 + a3 + a4)) if p == 1 else ((a1 + a3 + a5) if q == 0 else (a0 + a3 + a4) if q == 1 else (real(0)) if q == 2 else (a0 + a1 + a4 + a5) if q == 3 else (a1 + a3 + a5) if q == 4 else (a0 + a3 + a4)) if p == 2 else ((a2 + a4 + a5) if q == 0 else (a2 + a4 + a5) if q == 1 else (a0 + a1 + a4 + a5) if q == 2 else (real(0)) if q == 3 else (a0 + a1 + a2) if q == 4 else (a0 + a1 + a2)) if p == 3 else ((a1 + a3 + a5) if q == 0 else (a0 + a2 + a3 + a5) if q == 1 else (a1 + a3 + a5) if q == 2 else (a0 + a1 + a2) if q == 3 else (real(0)) if q == 4 else (a0 + a1 + a2)) if p == 4 else ((a1 + a2 + a3 + a4) if q == 0 else (a0 + a3 + a4) if q == 1 else (a0 + a3 + a4) if q == 2 else (a0 + a1 + a2) if q == 3 else (a0 + a1 + a2) if q == 4 else (real(0)))
def nb(p: Nat, a0: Real, a1: Real, a2: Real, a3: Real, a4: Real, a5: Real) -> Real:
    return (374001*a0**2/91085 + 9661*a0*a1/91085 + 9661*a0*a2/91085 + 4*a0*a3 + 4*a0*a4 - 4*a1*a3 - 4*a2*a4) if p == 0 else (9661*a0*a1/91085 - 4*a0*a3 + 374001*a1**2/91085 + 9661*a1*a2/91085 + 4*a1*a3 + 4*a1*a5 - 4*a2*a5) if p == 1 else (9661*a0*a2/91085 - 4*a0*a4 + 9661*a1*a2/91085 - 4*a1*a5 + 374001*a2**2/91085 + 4*a2*a4 + 4*a2*a5) if p == 2 else (-9661*a0*a1/91085 + 4*a0*a3 + 4*a1*a3 + 8*a3**2 + 4*a3*a4 + 4*a3*a5 - 4*a4*a5) if p == 3 else (-9661*a0*a2/91085 + 4*a0*a4 + 4*a2*a4 + 4*a3*a4 - 4*a3*a5 + 8*a4**2 + 4*a4*a5) if p == 4 else (-9661*a1*a2/91085 + 4*a1*a5 + 4*a2*a5 - 4*a3*a4 + 4*a3*a5 + 4*a4*a5 + 8*a5**2) if p == 5 else (1122003*a0/182170 + 1122003*a1/182170 + 1122003*a2/182170 + 12*a3 + 12*a4 + 12*a5 + 9/4)
def pm(s: Nat, p: Nat) -> Nat:
    return ((0) if p == 0 else (1) if p == 1 else (2) if p == 2 else (3) if p == 3 else (4) if p == 4 else (5)) if s == 0 else ((0) if p == 0 else (2) if p == 1 else (1) if p == 2 else (4) if p == 3 else (3) if p == 4 else (5)) if s == 1 else ((1) if p == 0 else (0) if p == 1 else (2) if p == 2 else (3) if p == 3 else (5) if p == 4 else (4)) if s == 2 else ((1) if p == 0 else (2) if p == 1 else (0) if p == 2 else (5) if p == 3 else (3) if p == 4 else (4)) if s == 3 else ((2) if p == 0 else (0) if p == 1 else (1) if p == 2 else (4) if p == 3 else (5) if p == 4 else (3)) if s == 4 else ((2) if p == 0 else (1) if p == 1 else (0) if p == 2 else (5) if p == 3 else (4) if p == 4 else (3))
@table(size(),6,6)
def wt(i: Nat, s: Nat, p: Nat) -> Real:
    return ww(i,pm(s,p))
@table(size(),6,7)
def bt(i: Nat, s: Nat, p: Nat) -> Real:
    return nb(p,wt(i,s,0), wt(i,s,1), wt(i,s,2), wt(i,s,3), wt(i,s,4), wt(i,s,5))
@table(6)
def ch(p: Nat) -> Real:
    return (-2 if p < 3 else 1/5)*(2/sqrt(pi))
def jj(D: Real, e: Real, k: Real) -> Real:
    return arctan(k/sqrt(D*e))/k
def cr(x: Real, y: Real, z: Real, w: Real) -> Real:
    return real(0) if x == z and y == w else x*y-z*w
def kk(p: Nat, q: Nat, a0: Real, a1: Real, a2: Real, a3: Real, a4: Real, a5: Real) -> Real:
    return ((a1*a2 + a1*a4 + a1*a5 + a2*a3 + a2*a5 + a3*a4 + a3*a5 + a4*a5) if q == 0 else (a2*a3 + a3*a4 + a3*a5 + a4*a5) if q == 1 else (a1*a4 + a3*a4 + a3*a5 + a4*a5) if q == 2 else (a1*a2 + a1*a4 + a1*a5 + a2*a5) if q == 3 else (a1*a2 + a1*a5 + a2*a3 + a2*a5) if q == 4 else cr(a1,a4,a2,a3)) if p == 0 else ((a2*a3 + a3*a4 + a3*a5 + a4*a5) if q == 0 else (a0*a2 + a0*a4 + a0*a5 + a2*a3 + a2*a4 + a3*a4 + a3*a5 + a4*a5) if q == 1 else (a0*a5 + a3*a4 + a3*a5 + a4*a5) if q == 2 else (a0*a2 + a0*a4 + a0*a5 + a2*a4) if q == 3 else cr(a0,a5,a2,a3) if q == 4 else (a0*a2 + a0*a4 + a2*a3 + a2*a4)) if p == 1 else ((a1*a4 + a3*a4 + a3*a5 + a4*a5) if q == 0 else (a0*a5 + a3*a4 + a3*a5 + a4*a5) if q == 1 else (a0*a1 + a0*a3 + a0*a5 + a1*a3 + a1*a4 + a3*a4 + a3*a5 + a4*a5) if q == 2 else cr(a0,a5,a1,a4) if q == 3 else (a0*a1 + a0*a3 + a0*a5 + a1*a3) if q == 4 else (a0*a1 + a0*a3 + a1*a3 + a1*a4)) if p == 2 else ((a1*a2 + a1*a4 + a1*a5 + a2*a5) if q == 0 else (a0*a2 + a0*a4 + a0*a5 + a2*a4) if q == 1 else cr(a0,a5,a1,a4) if q == 2 else (a0*a2 + a0*a4 + a0*a5 + a1*a2 + a1*a4 + a1*a5 + a2*a4 + a2*a5) if q == 3 else (a0*a5 + a1*a2 + a1*a5 + a2*a5) if q == 4 else (a0*a2 + a0*a4 + a1*a4 + a2*a4)) if p == 3 else ((a1*a2 + a1*a5 + a2*a3 + a2*a5) if q == 0 else cr(a0,a5,a2,a3) if q == 1 else (a0*a1 + a0*a3 + a0*a5 + a1*a3) if q == 2 else (a0*a5 + a1*a2 + a1*a5 + a2*a5) if q == 3 else (a0*a1 + a0*a3 + a0*a5 + a1*a2 + a1*a3 + a1*a5 + a2*a3 + a2*a5) if q == 4 else (a0*a1 + a0*a3 + a1*a3 + a2*a3)) if p == 4 else (cr(a1,a4,a2,a3) if q == 0 else (a0*a2 + a0*a4 + a2*a3 + a2*a4) if q == 1 else (a0*a1 + a0*a3 + a1*a3 + a1*a4) if q == 2 else (a0*a2 + a0*a4 + a1*a4 + a2*a4) if q == 3 else (a0*a1 + a0*a3 + a1*a3 + a2*a3) if q == 4 else (a0*a1 + a0*a2 + a0*a3 + a0*a4 + a1*a3 + a1*a4 + a2*a3 + a2*a4))
def jz(D: Real, e: Real, k: Real) -> Real:
    return 1/sqrt(D*e) if k == 0 else jj(D,e,k)
def eS(i: Nat, j: Nat, s: Nat) -> Real:
    a0 = wt(i,0,0)+wt(j,s,0)
    a1 = wt(i,0,1)+wt(j,s,1)
    a2 = wt(i,0,2)+wt(j,s,2)
    a3 = wt(i,0,3)+wt(j,s,3)
    a4 = wt(i,0,4)+wt(j,s,4)
    a5 = wt(i,0,5)+wt(j,s,5)
    D = nD(a0, a1, a2, a3, a4, a5)
    return 1/(D*sqrt(D))
def eH(i: Nat, j: Nat, s: Nat) -> Real:
    a0 = wt(i,0,0)+wt(j,s,0)
    a1 = wt(i,0,1)+wt(j,s,1)
    a2 = wt(i,0,2)+wt(j,s,2)
    a3 = wt(i,0,3)+wt(j,s,3)
    a4 = wt(i,0,4)+wt(j,s,4)
    a5 = wt(i,0,5)+wt(j,s,5)
    D = nD(a0, a1, a2, a3, a4, a5)
    @table(6)
    def d(p: Nat) -> Real:
        return nd(p,a0, a1, a2, a3, a4, a5)
    u = sum(d(p)*bt(i,0,p) for p in range(6))/D
    return (bt(i,0,6)-3/2*u)/(D*sqrt(D))+sum(ch(p)/sqrt(d(p)) for p in range(6))/D
def eM(i: Nat, j: Nat, s: Nat) -> Real:
    a0 = wt(i,0,0)+wt(j,s,0)
    a1 = wt(i,0,1)+wt(j,s,1)
    a2 = wt(i,0,2)+wt(j,s,2)
    a3 = wt(i,0,3)+wt(j,s,3)
    a4 = wt(i,0,4)+wt(j,s,4)
    a5 = wt(i,0,5)+wt(j,s,5)
    D = nD(a0, a1, a2, a3, a4, a5)
    @table(6)
    def d(p: Nat) -> Real:
        return nd(p,a0, a1, a2, a3, a4, a5)
    u = sum(d(p)*bt(i,0,p) for p in range(6))/D
    v = sum(d(p)*bt(j,s,p) for p in range(6))/D
    @table(6,6)
    def e(p: Nat, q: Nat) -> Real:
        return ne(p,q,a0, a1, a2, a3, a4, a5)
    @table(7)
    def b(p: Nat) -> Real:
        return bt(i,0,p)+bt(j,s,p)
    x = ((bt(i,0,6)-3/2*u)*(bt(j,s,6)-3/2*v)+3/2*(u*v-sum(sum(e(p,q)*bt(j,s,q) for q in range(6))*bt(i,0,p) for p in range(6))/D))/(D*sqrt(D))
    y = sum(ch(p)/sqrt(d(p))*(b(6)-u-v-sum(e(p,q)*b(q) for q in range(6))/(2*d(p))) for p in range(6))/D
    z = sum(ch(p)*(ch(p)*(pi/2/d(p))+2*sum(ch(q)*jz(D,e(p,q),kk(p,q,a0, a1, a2, a3, a4, a5)) for q in range(p))) for p in range(6))/sqrt(D)
    return x+y+z
tS = sum(cc(i)*(cc(i)*sum(eS(i,i,s) for s in range(6))+2*sum(cc(j)*sum(eS(i,j,s) for s in range(6)) for j in range(i))) for i in range(size()))
tH = sum(cc(i)*(cc(i)*sum(eH(i,i,s) for s in range(6))+2*sum(cc(j)*sum(eH(i,j,s) for s in range(6)) for j in range(i))) for i in range(size()))
tM = sum(cc(i)*(cc(i)*sum(eM(i,i,s) for s in range(6))+2*sum(cc(j)*sum(eM(i,j,s) for s in range(6)) for j in range(i))) for i in range(size()))
assert all(0 < wt(i,s,0)+wt(i,s,3)+wt(i,s,4) and 0 < nd(2,wt(i,s,0), wt(i,s,1), wt(i,s,2), wt(i,s,3), wt(i,s,4), wt(i,s,5)) and 0 < nD(wt(i,s,0), wt(i,s,1), wt(i,s,2), wt(i,s,3), wt(i,s,4), wt(i,s,5)) for i in range(size()) for s in range(6))
assert 0 < tS
assert show(48305*(tH/tS-9/4)) < -124228.963263
assert -124228.963310 < show(48305*(tM/tH-9/4))
```

The certificate's arrays, by value or by size: size = 3500; ww: 3500 × 6; cc: 3500.

The calls to `show` printed:

```text
[-124228.9632638092572074416 +/- 2.89e-20]
[-124228.9632881016899241987 +/- 3.35e-21]
```

## Proof

Comments that start with `-->` or `/->` are Lean's own output: what is new in the first goal and its hypotheses before the next tactic, apart from very long entries. In them, … is a subterm that hasn't changed since that goal or hypothesis was last shown.

```lean
set_option maxHeartbeats 2000000
@[simp] lemma cre (x y z w:ℝ):Numerics.cr x y z w=x*y-z*w:=by unfold Numerics.cr;/-> ⊢ (if x = z ∧ y = w then 0 else x * y - z * w) = x * y - z * w -/ split_ifs <;> simp_all
noncomputable section
open Real Set Filter Topology MeasureTheory
lemma dc {f:ℝ→ℝ} {a b x:ℝ} (h:HasDerivAt f a x) (e:a=b):HasDerivAt f b x := e ▸ h
lemma dcont {f g:ℝ→ℝ} (h:∀x,HasDerivAt f (g x) x):Continuous f := continuous_iff_continuousAt.2 fun x=>(h x).continuousAt
macro "ii":tactic => `(tactic|first | (apply Continuous.intervalIntegrable; fun_prop) | (apply Continuous.integrableOn_Icc; fun_prop))
lemma icc {a b:ℝ} (h:a≤b) (f:ℝ→ℝ):∫x in Icc a b,f x=∫x in a..b,f x := by
  rw [intervalIntegral.integral_of_le h,integral_Icc_eq_integral_Ioc]
lemma picone {v v' s s' n n' W W':ℝ→ℝ} (hv:∀x,HasDerivAt v (v' x) x) (hs:∀x,HasDerivAt s (s' x) x)
 (hn:∀x,HasDerivAt n (n' x) x) (hW:∀x,HasDerivAt W (W' x) x) (K:ℝ→ℝ) (hK:Continuous K) (a b:ℝ) (ab:a≤b)
 (h0:∀x,x=a∨x=b→s x=0→v x=0∧s' x≠0)
 (h:∀x∈Ioo a b,s x≠0∧∃p z q,0≤p∧n x=p*z∧n' x*s x-n x*s' x+p*z^2=q*s x^2∧p*v' x^2+q*v x^2+W' x≤K x):
 (n b*v b*(v b/s b)+W b)-(n a*v a*(v a/s a)+W a)≤∫x in a..b,K x := by
  have D:=fun x (z:s x≠0)=>(((hn x).fun_mul (hv x)).fun_mul ((hv x).fun_div (hs x) z)).fun_add (hW x)
  --> D : ∀ (x : ℝ), s x ≠ 0 → HasDerivAt (fun i => n i * v i * (v i / s i) + W i) ((n' x * v x + n x * v' x) * (v x / s x) + n x * v x * ((v' x * s x - v x * s' x) / s x ^ 2) + W' x) x
  refine intervalIntegral.sub_le_integral_of_hasDeriv_right_of_le ab ?_ (fun x hx=>(D x (h x hx).1).hasDerivWithinAt) hK.integrableOn_Icc ?_
  --> ⊢ ContinuousOn (fun i => n i * v i * (v i / s i) + W i) (Icc a b)
  · intro x hx
    --> x : ℝ;  hx : x ∈ Icc a b  ⊢ ContinuousWithinAt (fun i => n i * v i * (v i / s i) + W i) (Icc a b) x
    apply ContinuousAt.continuousWithinAt
    --> ⊢ ContinuousAt (fun i => n i * v i * (v i / s i) + W i) x
    by_cases z:s x=0
    swap
    --> z : ¬s x = 0
    · exact (D x z).continuousAt
    --> z : s x = 0
    obtain ⟨e,f⟩:=h0 x (by by_contra! k; exact (h x ⟨lt_of_le_of_ne hx.1 k.1.symm,lt_of_le_of_ne hx.2 k.2⟩).1 z) z
    --> e : v x = 0;  f : s' x ≠ 0
    refine ContinuousAt.fun_add ?_ (hW x).continuousAt
    --> ⊢ ContinuousAt (fun i => n i * v i * (v i / s i)) x
    rw [←continuousWithinAt_compl_self,ContinuousWithinAt]
    --> ⊢ Tendsto (fun i => n i * v i * (v i / s i)) (𝓝[≠] x) (𝓝 (n x * v x * (v x / s x)))
    have:=(((hn x).fun_mul (hv x)).continuousAt.tendsto.mono_left nhdsWithin_le_nhds).mul ((hv x).tendsto_slope.div (hs x).tendsto_slope f)
    --> this : Tendsto (fun x_1 => n x_1 * v x_1 * (slope v x / slope s x) x_1) (𝓝[≠] x) (𝓝 (n x * v x * (v' x / s' x)))
    simp only [e,mul_zero,zero_mul] at this ⊢
    --> this : Tendsto (fun x_1 => n x_1 * v x_1 * (slope v x / slope s x) x_1) (𝓝[≠] x) (𝓝 0)
    --> ⊢ Tendsto (fun i => n i * v i * (v i / s i)) (𝓝[≠] x) (𝓝 0)
    refine this.congr' (eventually_nhdsWithin_of_forall fun y hy=>?_)
    --> y : ℝ;  hy : y ∈ {x}ᶜ  ⊢ n y * v y * (slope v x / slope s x) y = (fun i => n i * v i * (v i / s i)) y
    simp only [Pi.div_apply,slope_def_field,e,z,sub_zero]
    --> ⊢ n y * v y * (v y / (y - x) / (s y / (y - x))) = n y * v y * (v y / s y)
    rw [div_div_div_cancel_right₀ (sub_ne_zero.2 hy)]
  --> ⊢ ∀ x ∈ Ioo a b, (n' x * v x + n x * v' x) * (v x / s x) + n x * v x * ((v' x * s x - v x * s' x) / s x ^ 2) + W' x ≤ K x
  · intro x hx
    --> x : ℝ;  hx : x ∈ Ioo a b
    obtain ⟨z0,p,z,q,hp,e,f,g⟩:=h x hx
    --> z0 : s x ≠ 0;  p z q : ℝ;  hp : 0 ≤ p;  e : n x = p * z
    --> f : n' x * s x - n x * s' x + p * z ^ 2 = q * s x ^ 2;  g : p * v' x ^ 2 + q * v x ^ 2 + W' x ≤ K x
    have k:n' x=(q*s x^2-p*z^2+n x*s' x)/s x := by field_simp; /-> ⊢ n' x * s x = q * s x ^ 2 - p * z ^ 2 + n x * s' x -/ linarith
    refine le_trans (le_of_eq ?_) ((sub_le_self _ (mul_nonneg hp (sq_nonneg (v' x-z*v x/s x)))).trans g)
    --> ⊢ … = p * v' x ^ 2 + q * v x ^ 2 + W' x - p * (v' x - z * v x / s x) ^ 2
    rw [k,e];field_simp;/-> ⊢ v x * ((q * s x ^ 2 - p * z ^ 2 + p * z * s' x) * v x + s x * p * z * v' x + p * z * (s x * v' x - s' x * v x)) + s x ^ 2 * W' x = s x ^ 2 * (p * v' x ^ 2 + q * v x ^ 2 + W' x) - p * (s x * v' x - z * v x) ^ 2 -/ ring
def av (f:ℝ→ℝ):ℝ := (∫x in Icc (-π) π,f x)/(2*π)
def bv (f:ℝ→ℝ):ℝ := (∫x in Icc 0 π,sin x*f x)/2
section
variable {X:Type} [TopologicalSpace X] {f:X→ℝ→ℝ}
@[fun_prop] lemma avc (h:Continuous fun p:X×ℝ=>f p.1 p.2):Continuous fun x=>av (f x) := by
  simp only [av,icc (neg_le_self pi_pos.le)];/-> ⊢ Continuous[inst✝, _] fun x => (∫ (x_1 : ℝ) in -π..π, f x x_1) / (2 * π) -/ fun_prop
@[fun_prop] lemma bvc (h:Continuous fun p:X×ℝ=>f p.1 p.2):Continuous fun x=>bv (f x) := by
  simp only [bv,icc pi_pos.le];/-> ⊢ Continuous[inst✝, _] fun x => (∫ (x_1 : ℝ) in 0..π, sin x_1 * f x x_1) / 2 -/ fun_prop
end
lemma ava {f g:ℝ→ℝ} (h:Continuous f) (k:Continuous g):av (fun x=>f x+g x)=av f+av g := by
  unfold av;/-> ⊢ (∫ (x : ℝ) in Icc (-π) π, (fun x => f x + g x) x) / (2 * π) = (∫ (x : ℝ) in Icc (-π) π, f x) / (2 * π) + (∫ (x : ℝ) in Icc (-π) π, g x) / (2 * π) -/ rw [integral_add (by ii) (by ii),add_div]
lemma bva {f g:ℝ→ℝ} (h:Continuous f) (k:Continuous g):bv (fun x=>f x+g x)=bv f+bv g := by
  simp only [bv,mul_add];/-> ⊢ (∫ (x : ℝ) in Icc 0 π, sin x * f x + sin x * g x) / 2 = (∫ (x : ℝ) in Icc 0 π, sin x * f x) / 2 + (∫ (x : ℝ) in Icc 0 π, sin x * g x) / 2 -/ rw [integral_add (by ii) (by ii),add_div]
lemma avm (c:ℝ) (f:ℝ→ℝ):av (fun x=>c*f x)=c*av f := by simp only [av,integral_const_mul,mul_div_assoc]
lemma bvm (c:ℝ) (f:ℝ→ℝ):bv (fun x=>c*f x)=c*bv f := by simp only [bv,mul_left_comm _ c,integral_const_mul,mul_div_assoc]
lemma avk (c:ℝ):av (fun _=>c)=c := by rw [av,icc (neg_le_self pi_pos.le)];simp;field_simp;/-> ⊢ (1 + 1) * c = c * 2 -/ ring
lemma bvk (c:ℝ):bv (fun _=>c)=c := by rw [bv,icc pi_pos.le];/-> ⊢ (∫ (x : ℝ) in 0..π, sin x * c) / 2 = c -/ norm_num
lemma avp {f:ℝ→ℝ} (h:∀x,0≤f x):0≤av f := div_nonneg (integral_nonneg h) (by positivity)
lemma bvp {f:ℝ→ℝ} (h:∀x,0≤f x):0≤bv f := div_nonneg (setIntegral_nonneg measurableSet_Icc fun x k=>mul_nonneg (sin_nonneg_of_mem_Icc k) (h x)) (by positivity)
abbrev C2 (f:ℝ→ℝ→ℝ) := Continuous fun p:ℝ×ℝ=>f p.1 p.2
lemma dint {f g:ℝ→ℝ→ℝ} (h:∀x y,HasDerivAt (f · y) (g x y) x) (hf:C2 f) (hg:C2 g) (a b x:ℝ):
 HasDerivAt (fun x=>∫y in Icc a b,f x y) (∫y in Icc a b,g x y) x := by
  unfold C2 at *
  --> hf : Continuous fun p => f p.1 p.2;  hg : Continuous fun p => g p.1 p.2
  obtain ⟨C,k⟩:=((isCompact_closedBall x 1).prod (isCompact_Icc (a:=a) (b:=b))).exists_bound_of_continuousOn hg.continuousOn
  --> C : ℝ;  k : ∀ x_1 ∈ Metric.closedBall x 1 ×ˢ Icc a b, ‖g x_1.1 x_1.2‖ ≤ C
  exact (hasDerivAt_integral_of_dominated_loc_of_deriv_le (F:=f) (F':=g) (bound:=fun _=>C) (Metric.closedBall_mem_nhds x one_pos) (.of_forall fun _=>Continuous.aestronglyMeasurable (by fun_prop)) (by ii) (Continuous.aestronglyMeasurable (by fun_prop)) (ae_restrict_of_forall_mem measurableSet_Icc fun y hy z hz=>k (z,y) ⟨hz,hy⟩) (by ii) (.of_forall fun y z _=>h z y)).2
lemma avd {f g:ℝ→ℝ→ℝ} (h:∀x y,HasDerivAt (f · y) (g x y) x) (hf:C2 f:=by unfold C2;fun_prop) (hg:C2 g:=by unfold C2;fun_prop):∀x,HasDerivAt (fun x=>av (f x)) (av (g x)) x := fun x=>(dint h hf hg _ _ x).div_const _
lemma bvd {f g:ℝ→ℝ→ℝ} (h:∀x y,HasDerivAt (f · y) (g x y) x) (hf:C2 f) (hg:C2 g) (x):HasDerivAt (fun x=>bv (f x)) (bv (g x)) x := (dint (fun x y=>(h x y).const_mul (sin y)) (by unfold C2 at *;fun_prop) (by unfold C2 at *;fun_prop) _ _ x).div_const _
macro "c2":term => `(by unfold C2;fun_prop)
lemma dsq {f:ℝ→ℝ} {a x:ℝ} (h:HasDerivAt f a x):HasDerivAt (fun x=>f x^2) (2*(f x*a)) x := dc (h.fun_pow 2) (by simp;ring)
lemma wirt {f g:ℝ→ℝ} (h:∀x,HasDerivAt f (g x) x) (hg:Continuous g) (p:Function.Periodic f (2*π)) (q:Function.Periodic g (2*π)):av (f ·^2)-av f^2≤av (g ·^2) := by
  have hf:=dcont h
  --> hf : Continuous f
  obtain ⟨c,hc⟩:∃c,f (c+π)=f c := by
    have e:f (π+π)=f 0 := by simpa [two_mul] using p 0
    rcases le_total (f 0) (f π) with k|k
    --> k : f 0 ≤ f π
    · exact intermediate_value_univ₂ (a:=π) (b:=0) (by fun_prop) hf (by simpa [e]) (by simpa)
    --> k : f π ≤ f 0
    · exact intermediate_value_univ₂ (a:=0) (b:=π) (by fun_prop) hf (by simpa) (by simpa [e])
  let K:=fun x=>g x^2+(-1)*f x^2+(2*f c)*f x+(-f c^2)
  have k (a) (e:f a=f c) (e':f (a+π)=f c):0≤∫x in a..a+π,K x := by
    have d:=fun x=>(hasDerivAt_id' x).sub_const a
    --> d : ∀ (x : ℝ), HasDerivAt (fun x => x - a) 1 x
    have:=picone (fun x=>(h x).sub_const (f c)) (fun x=>(d x).sin) (fun x=>(d x).cos) (fun x=>hasDerivAt_const x 0) K (by fun_prop) a (a+π) (by linarith [pi_pos]) (by rintro x (r|r) <;> simp [r,e,e']) (fun x hx=>⟨(sin_pos_of_pos_of_lt_pi (by linarith [hx.1]) (by linarith [hx.2])).ne',1,cos (x-a),-1,by simp,by simp,by ring,by dsimp [K];/-> x : ℝ;  hx : x ∈ Ioo a (a + π)  ⊢ 1 * g x ^ 2 + -1 * (f x - f c) ^ 2 + 0 ≤ g x ^ 2 + -1 * f x ^ 2 + 2 * f c * f x + -f c ^ 2 -/ linarith⟩)
    --> this : cos (a + π - a) * (f (a + π) - f c) * ((f (a + π) - f c) / sin (a + π - a)) + 0 - (cos (a - a) * (f a - f c) * ((f a - f c) / sin (a - a)) + 0) ≤ ∫ (x : ℝ) in a..a + π, K x
    simpa [e,e'] using this
  have t:=add_nonneg (k c rfl hc) (k _ hc (by rw [add_assoc,←two_mul,p]))
  --> t : 0 ≤ (∫ (x : ℝ) in c..c + π, K x) + ∫ (x : ℝ) in c + π..c + π + π, K x
  have P:Function.Periodic K (2*π):=fun x=>by simp only [K,p x,q x]
  rw [intervalIntegral.integral_add_adjacent_intervals (by ii) (by ii),add_assoc,←two_mul,P.intervalIntegral_add_eq c (-π),show -π+2*π=π by ring,←icc (neg_le_self pi_pos.le)] at t
  --> t : 0 ≤ ∫ (x : ℝ) in Icc (-π) π, K x
  have u:0≤av K:=div_nonneg t (by positivity)
  simp (disch:=fun_prop) only [K,ava,avm,avk] at u
  --> u : 0 ≤ ((av fun x => g x ^ 2) + -1 * av fun x => f x ^ 2) + 2 * f c * av f + -f c ^ 2
  linarith [sq_nonneg (av f-f c)]
lemma sphere {f g k:ℝ→ℝ→ℝ} (h:∀x y,HasDerivAt (f · y) (g x y) x) (h':∀x y,HasDerivAt (f x) (sin x*k x y) y) (hf:C2 f) (hg:C2 g) (hk:C2 k) (p:∀x y,f x (y+2*π)=f x y) (q:∀x y,k x (y+2*π)=k x y):
 2*(bv (fun x=>av (f x ·^2))-bv (fun x=>av (f x))^2)≤bv (fun x=>av (g x ·^2))+bv (fun x=>av (k x ·^2)) := by
  unfold C2 at *
  --> hf : Continuous fun p => f p.1 p.2;  hg : Continuous fun p => g p.1 p.2
  --> hk : Continuous fun p => k p.1 p.2
  have U:=avd h hf hg
  --> U : ∀ (x : ℝ), HasDerivAt (fun x => av (f x)) (av (g x)) x
  have N:=avd (fun x y=>dsq (h x y)) c2 c2
  --> N : ∀ (x : ℝ), HasDerivAt (fun x => av fun y => f x y ^ 2) (av fun y => 2 * (f x y * g x y)) x
  obtain ⟨c,hc⟩:∃c,av (f (π/2))=c:=⟨_,rfl⟩
  let K:=fun x=>av (g x ·^2)+av (k x ·^2)+(-2)*av (f x ·^2)+(4*c)*av (f x)+(-2*c^2)
  have cK:Continuous K:=by fun_prop
  have pp:=pi_pos
  --> pp : 0 < π
  have Z (x) (a:0≤x) (b:x≤π) (e:cos x=0):x=π/2:=injOn_cos ⟨a,b⟩ ⟨by linarith,by linarith⟩ (by simpa)
  have P:=fun a b (a0:0≤a) (ab:a≤b) (b0:b≤π) (o:a=π/2∨b=π/2)=>picone (fun x=>(U x).sub_const c) hasDerivAt_cos (fun x=>(dsq (hasDerivAt_sin x)).fun_neg) (fun x=>(hasDerivAt_cos x).fun_mul ((N x).fun_sub (dsq (U x)))) (fun x=>sin x*K x) (by fun_prop) a b ab (by
    --> a b : ℝ;  a0 : 0 ≤ a;  ab : a ≤ b;  b0 : b ≤ π;  o : a = π / 2 ∨ b = π / 2
    --> ⊢ ∀ (x : ℝ), x = a ∨ x = b → cos x = 0 → av (f x) - c = 0 ∧ -sin x ≠ 0
    intro x hx e
    --> x : ℝ;  hx : x = a ∨ x = b;  e : cos x = 0
    rw [Z x (by rcases hx with r|r <;> linarith) (by rcases hx with r|r <;> linarith) e];simp [hc]) (by
    --> a b : ℝ;  a0 : 0 ≤ a;  ab : a ≤ b;  b0 : b ≤ π;  o : a = π / 2 ∨ b = π / 2
    --> ⊢ ∀ x ∈ Ioo a b, cos x ≠ 0 ∧ ∃ p z q, 0 ≤ p ∧ -sin x ^ 2 = p * z ∧ -(2 * (sin x * cos x)) * cos x - -sin x ^ 2 * -sin x + p * z ^ 2 = q * cos x ^ 2 ∧ p * av (g x) ^ 2 + q * (av (f x) - c) ^ 2 + (-sin x * ((av fun y => f x y ^ 2) - av (f x) ^ 2) + cos x * ((av fun y => 2 * (f x y * g x y)) - 2 * (av (f x) * av (g x)))) ≤ sin x * K x
    rintro x ⟨l,r⟩
    --> x : ℝ;  l : a < x;  r : x < b
    have s:0<sin x:=sin_pos_of_pos_of_lt_pi (by linarith) (by linarith)
    refine ⟨fun e=>by have:=Z x (by linarith) (by linarith) e;rcases o with o|o <;> linarith,sin x,-sin x,-2*sin x,s.le,by ring,by ring,?_⟩
    --> ⊢ sin x * av (g x) ^ 2 + -2 * sin x * (av (f x) - c) ^ 2 + … ≤ sin x * K x
    have w:=wirt (h' x) (by fun_prop) (p x) (fun y=>by simp only [q])
    --> w : (av fun x_1 => f x x_1 ^ 2) - av (f x) ^ 2 ≤ av fun x_1 => (sin x * k x x_1) ^ 2
    have v (a b c:ℝ):0≤av fun y=>a^2*g x y^2+b^2*f x y^2+(2*a*b)*(f x y*g x y)+(-2*a*c)*g x y+(-2*b*c)*f x y+c^2:=avp fun y=>by linarith [sq_nonneg (a*g x y+b*f x y-c)]
    simp (disch:=fun_prop) only [K,mul_pow,ava,avm,avk] at v w ⊢
    --> v : ∀ (a b c : ℝ), 0 ≤ (((a ^ 2 * av fun x_1 => g x x_1 ^ 2) + b ^ 2 * av fun x_1 => f x x_1 ^ 2) + 2 * a * b * av fun x_1 => f x x_1 * g x x_1) + -2 * a * c * av (g x) + -2 * b * c * av (f x) + c ^ 2
    --> w : (av fun x_1 => f x x_1 ^ 2) - av (f x) ^ 2 ≤ sin x ^ 2 * av fun x_1 => k x x_1 ^ 2
    --> ⊢ … + (… + cos x * ((2 * av fun x_1 => f x x_1 * g x x_1) - 2 * (av (f x) * av (g x)))) ≤ sin x * ((((av fun x_1 => g x x_1 ^ 2) + av fun x_1 => k x x_1 ^ 2) + -2 * av fun y => f x y ^ 2) + 4 * c * av (f x) + -2 * c ^ 2)
    apply le_of_mul_le_mul_left _ s
    --> ⊢ sin x * (… + …) ≤ sin x * (sin x * …)
    linear_combination w+v (sin x) (-cos x) (sin x*av (g x)-cos x*av (f x))+(av (f x ·^2)-av (f x)^2)*sin_sq_add_cos_sq x)
  --> P : ∀ (a b : ℝ), 0 ≤ a → a ≤ b → b ≤ π → a = π / 2 ∨ b = π / 2 → -sin b ^ 2 * (av (f b) - c) * ((av (f b) - c) / cos b) + cos b * ((av fun y => f b y ^ 2) - av (f b) ^ 2) - (-sin a ^ 2 * (av (f a) - c) * ((av (f a) - c) / cos a) + cos a * ((av fun y => f a y ^ 2) - av (f a) ^ 2)) ≤ ∫ (x : ℝ) in a..b, sin x * K x
  have t:=add_le_add (P 0 (π/2) le_rfl (by linarith) (by linarith) (.inr rfl)) (P (π/2) π (by linarith) (by linarith) le_rfl (.inl rfl))
  rw [intervalIntegral.integral_add_adjacent_intervals (by ii) (by ii),←icc pp.le] at t
  have w:=fun x=>wirt (h' x) (by fun_prop) (p x) (fun y=>by simp only [q])
  --> w : ∀ (x : ℝ), (av fun x_1 => f x x_1 ^ 2) - av (f x) ^ 2 ≤ av fun x_1 => (sin x * k x x_1) ^ 2
  have u:0≤bv K:=by
    have a:=w 0;have b:=w π
    --> a : (av fun x => f 0 x ^ 2) - av (f 0) ^ 2 ≤ av fun x => (sin 0 * k 0 x) ^ 2
    --> b : (av fun x => f π x ^ 2) - av (f π) ^ 2 ≤ av fun x => (sin π * k π x) ^ 2
    simp [avk] at a b t
    --> a : (av fun x => f 0 x ^ 2) ≤ av (f 0) ^ 2;  b : (av fun x => f π x ^ 2) ≤ av (f π) ^ 2
    --> t : (av (f 0) ^ 2 - av fun y => f 0 y ^ 2) + (av (f π) ^ 2 - av fun y => f π y ^ 2) ≤ ∫ (x : ℝ) in Icc 0 π, sin x * K x
    unfold bv;/-> ⊢ 0 ≤ (∫ (x : ℝ) in Icc 0 π, sin x * K x) / 2 -/ linarith
  simp (disch:=fun_prop) only [K,bva,bvm,bvk] at u
  --> u : 0 ≤ ((((bv fun x => av fun x_1 => g x x_1 ^ 2) + bv fun x => av fun x_1 => k x x_1 ^ 2) + -2 * bv fun x => av fun x_1 => f x x_1 ^ 2) + 4 * c * bv fun x => av (f x)) + -2 * c ^ 2
  linarith [sq_nonneg (bv (fun x=>av (f x))-c)]
def sv (f:ℝ→ℝ→ℝ):=bv fun x=>av (f x)
lemma radial {f g:ℝ→ℝ→ℝ→ℝ} {K:ℝ→ℝ} (h:∀r x y,HasDerivAt (f · x y) (g r x y) r)
 (hf:Continuous fun p:ℝ×ℝ×ℝ=>f p.1 p.2.1 p.2.2) (hg:Continuous fun p:ℝ×ℝ×ℝ=>g p.1 p.2.1 p.2.2) (cK:Continuous K)
 (hK:∀r,r^2*sv (g r · ·^2)+(r^2/4-2*r+2)*sv (f r · ·^2)-2*sv (f r)^2≤K r)
 (z:∀ᶠr in atTop,f r=fun _ _=>0) {Q m:ℝ} (hQ:Tendsto (fun R=>∫r in 0..R,K r) atTop (𝓝 Q))
 (hm:Tendsto (fun R=>∫r in 0..R,r^2*exp (-r)*sv (f r)) atTop (𝓝 m)):0≤Q+3*m^2 := by
  have U:∀r,HasDerivAt (fun r=>sv (f r)) (sv (g r)) r:=bvd (fun r x=>avd (fun r y=>h r x y) c2 c2 r) c2 c2
  have N:∀r,HasDerivAt (fun r=>sv (f r · ·^2)) (sv fun x y=>2*(f r x y*g r x y)) r:=bvd (fun r x=>avd (fun r y=>dsq (h r x y)) c2 c2 r) c2 c2
  have cU:=dcont U
  --> cU : Continuous fun r => sv (f r)
  obtain ⟨t,ht⟩:∃t,sv (f 2)=t*exp (-2):=⟨sv (f 2)/exp (-2),by field_simp⟩
  have I:=fun x:ℝ=>hasDerivAt_id' x
  --> I : ∀ (x : ℝ), HasDerivAt (fun x => x) 1 x
  have Ex:=fun x=>(I x).fun_neg.exp
  --> Ex : ∀ (x : ℝ), HasDerivAt (fun x => rexp (-x)) (rexp (-x) * -1) x
  have cm:Continuous fun r=>3/2*t*(r^2*exp (-r)*sv (f r)):=by unfold sv;/-> ⊢ Continuous fun r => 3 / 2 * t * (r ^ 2 * rexp (-r) * bv fun x => av (f r x)) -/ fun_prop
  have P:=fun a b (a0:0≤a) (ab:a≤b) (o:a=2∨b=2)=>picone (fun x=>(U x).fun_sub ((Ex x).const_mul t)) (fun x=>(I x).const_sub 2) (fun x=>(dsq (I x)).fun_mul (((I x).div_const 2).sub_const 2))
    (fun x=>((((I x).fun_sub ((dsq (I x)).div_const 2)).fun_mul ((N x).fun_sub (dsq (U x)))).fun_sub ((((dsq (I x)).fun_mul (Ex x)).fun_mul (U x)).const_mul (2*t))).fun_add ((((((dsq (I x)).const_mul 5).fun_sub ((I x).const_mul 3)).sub_const (3/2)).fun_mul (dsq (Ex x))).const_mul (t^2/8)))
    _ (cK.fun_add cm) a b ab (by intro x _ e;rw [show x=2 by linarith];simp [ht]) (by
    --> a b : ℝ;  a0 : 0 ≤ a;  ab : a ≤ b;  o : a = 2 ∨ b = 2  ⊢ (long)
    rintro r ⟨l,u⟩
    --> r : ℝ;  l : a < r;  u : r < b  ⊢ (long)
    refine ⟨(fun e=>by rcases o with o|o <;> linarith),r^2,r/2-2, r^2/4-2*r,sq_nonneg _,rfl,by ring,?_⟩
    have v (a b c:ℝ):0 ≤ sv fun x y=>a^2*g r x y^2+b^2*f r x y^2+(2*a*b)*(f r x y*g r x y)+(-2*a*c)*g r x y+(-2*b*c)*f r x y+c^2:=bvp fun x=>avp fun y=>by linarith [sq_nonneg (a*g r x y+b*f r x y-c)]
    have w:=hK r
    --> w : ((r ^ 2 * sv fun x1 x2 => g r x1 x2 ^ 2) + (r ^ 2 / 4 - 2 * r + 2) * sv fun x1 x2 => f r x1 x2 ^ 2) - 2 * sv (f r) ^ 2 ≤ K r
    --> ⊢ (long)
    simp (disch:=fun_prop) only [sv,ava,avm,avk,bva,bvm,bvk] at v
    --> v : ∀ (a b c : ℝ), 0 ≤ (((((a ^ 2 * bv fun x => av fun x_1 => g r x x_1 ^ 2) + b ^ 2 * bv fun x => av fun x_1 => f r x x_1 ^ 2) + 2 * a * b * bv fun x => av fun x_1 => f r x x_1 * g r x x_1) + -2 * a * c * bv fun x => av (g r x)) + -2 * b * c * bv fun x => av (f r x)) + c ^ 2
    --> ⊢ (long)
    have v:=v r (r/2-1) (r*sv (g r)+(r/2-1)*sv (f r))
    --> v : 0 ≤ (((((r ^ 2 * …) + (r / 2 - 1) ^ 2 * …) + 2 * r * (r / 2 - 1) * …) + -2 * r * (r * sv (g r) + (r / 2 - 1) * sv (f r)) * bv fun x => av (g r x)) + -2 * (r / 2 - 1) * (r * sv (g r) + (r / 2 - 1) * sv (f r)) * bv fun x => av (f r x)) + (r * sv (g r) + (r / 2 - 1) * sv (f r)) ^ 2
    --> ⊢ (long)
    simp only [sv,avm,bvm] at v w ⊢
    --> w : ((r ^ 2 * bv fun x => av fun x2 => g r x x2 ^ 2) + (r ^ 2 / 4 - 2 * r + 2) * bv fun x => av fun x2 => f r x x2 ^ 2) - 2 * (bv fun x => av (f r x)) ^ 2 ≤ K r
    --> v : 0 ≤ ((… + -2 * r * ((r * bv fun x => av (g r x)) + (r / 2 - 1) * bv fun x => av (f r x)) * bv fun x => av (g r x)) + -2 * (r / 2 - 1) * ((r * bv fun x => av (g r x)) + (r / 2 - 1) * bv fun x => av (f r x)) * bv fun x => av (f r x)) + ((r * bv fun x => av (g r x)) + (r / 2 - 1) * bv fun x => av (f r x)) ^ 2
    --> ⊢ (long)
    linear_combination v+w)
  have e:=tendsto_pow_mul_exp_neg_atTop_nhds_zero
  --> e : ∀ (n : ℕ), Tendsto (fun x => x ^ n * rexp (-x)) atTop (𝓝 0)
  have i:Tendsto (fun r:ℝ=>(2-r)⁻¹) atTop (𝓝 0):=tendsto_inv_atBot_zero.comp (tendsto_atBot_add_const_left _ 2 tendsto_neg_atTop_atBot)
  have L:=((((((e 3).div_const 2).sub ((e 2).const_mul 2)).mul i).add (((((e 2).const_mul 5).sub ((e 1).const_mul 3)).sub ((e 0).const_mul (3/2))).div_const 8)).mul (e 0)).add_const (3/16)
  --> L : Tendsto (fun x => ((x ^ 3 * rexp (-x) / 2 - 2 * (x ^ 2 * rexp (-x))) * (2 - x)⁻¹ + (5 * (x ^ 2 * rexp (-x)) - 3 * (x ^ 1 * rexp (-x)) - 3 / 2 * (x ^ 0 * rexp (-x))) / 8) * (x ^ 0 * rexp (-x)) + 3 / 16) atTop (𝓝 (((0 / 2 - 2 * 0) * 0 + (5 * 0 - 3 * 0 - 3 / 2 * 0) / 8) * 0 + 3 / 16))
  have:=le_of_tendsto_of_tendsto (L.const_mul (t^2)) (hQ.add (hm.const_mul (3/2*t))) (by
    --> ⊢ (fun x => t ^ 2 * (((x ^ 3 * rexp (-x) / 2 - 2 * (x ^ 2 * rexp (-x))) * (2 - x)⁻¹ + (5 * (x ^ 2 * rexp (-x)) - 3 * (x ^ 1 * rexp (-x)) - 3 / 2 * (x ^ 0 * rexp (-x))) / 8) * (x ^ 0 * rexp (-x)) + 3 / 16)) ≤ᶠ[atTop] fun x => (∫ (r : ℝ) in 0..x, K r) + 3 / 2 * t * ∫ (r : ℝ) in 0..x, r ^ 2 * rexp (-r) * sv (f r)
    filter_upwards [z,eventually_ge_atTop 2] with R z r
    --> R : ℝ;  z : f R = fun x x_1 => 0;  r : 2 ≤ R
    --> ⊢ t ^ 2 * (((R ^ 3 * rexp (-R) / 2 - 2 * (R ^ 2 * rexp (-R))) * (2 - R)⁻¹ + (5 * (R ^ 2 * rexp (-R)) - 3 * (R ^ 1 * rexp (-R)) - 3 / 2 * (R ^ 0 * rexp (-R))) / 8) * (R ^ 0 * rexp (-R)) + 3 / 16) ≤ (∫ (r : ℝ) in 0..R, K r) + 3 / 2 * t * ∫ (r : ℝ) in 0..R, r ^ 2 * rexp (-r) * sv (f r)
    have w:=add_le_add (P 0 2 le_rfl (by simp) (.inr rfl)) (P 2 R (by simp) r (.inl rfl))
    rw [intervalIntegral.integral_add_adjacent_intervals ((cK.fun_add cm).intervalIntegrable _ _) ((cK.fun_add cm).intervalIntegrable _ _),intervalIntegral.integral_add (by ii) (cm.intervalIntegrable _ _),intervalIntegral.integral_const_mul] at w
    simp only [z,sv,avk,bvk,neg_zero,exp_zero] at w ⊢
    --> ⊢ … ≤ (∫ (r : ℝ) in 0..R, K r) + 3 / 2 * t * ∫ (r : ℝ) in 0..R, r ^ 2 * rexp (-r) * bv fun x => av (f r x)
    linear_combination w)
  --> this : t ^ 2 * (((0 / 2 - 2 * 0) * 0 + (5 * 0 - 3 * 0 - 3 / 2 * 0) / 8) * 0 + 3 / 16) ≤ Q + 3 / 2 * t * m
  linarith [sq_nonneg (t-4*m)]
def ee (k:Fin 3):Space:=EuclideanSpace.single k 1
def vec (a b c:ℝ):Space:=a•ee 0+b•ee 1+c•ee 2
def sph (r x y:ℝ):=vec (r*cos x) (r*sin x*cos y) (r*sin x*sin y)
@[fun_prop] lemma sphc:Continuous fun p:ℝ×ℝ×ℝ=>sph p.1 p.2.1 p.2.2:=by unfold sph vec;fun_prop
lemma sphn {r:ℝ} (h:0≤r) (x y):‖sph r x y‖=r:=by
  rw [←sq_eq_sq₀ (norm_nonneg _) h,EuclideanSpace.norm_sq_eq]
  simp only [norm_eq_abs,sq_abs]
  simp [sph,vec,ee,Fin.sum_univ_three,mul_pow,sin_sq];ring
lemma pol (f:ℝ×ℝ→ENNReal) (h:Measurable f):∫⁻p,f p=∫⁻r in Ioi 0,∫⁻x in Ioo (-π) π,.ofReal r*f (r*cos x,r*sin x):=by
  rw [←lintegral_comp_polarCoord_symm]
  exact setLIntegral_prod (μ:=volume) (ν:=volume) (fun p:ℝ×ℝ=>.ofReal p.1*f (p.1*cos p.2,p.1*sin p.2)) (by fun_prop)
lemma sphm:(volume:Measure Space)=.map (fun p:ℝ×ℝ×ℝ=>sph p.1 p.2.1 p.2.2) (((volume.restrict (Ioi 0)).prod ((volume.restrict (Icc 0 π)).prod (volume.restrict (Icc (-π) π)))).withDensity fun p=>.ofReal (p.1*(p.1*sin p.2.1))):=by
  refine Measure.ext_of_lintegral _ fun f h=>?_
  --> f : Space → ENNReal;  h : Measurable f  ⊢ ∫⁻ (a : Space), f a = ∫⁻ (a : Space), f a ∂…
  have m:MeasurePreserving (fun p:ℝ×ℝ×ℝ=>vec p.1 p.2.1 p.2.2):=by
    have:=(PiLp.volume_preserving_toLp (Fin 3)).comp ((volume_preserving_piFinSuccAbove (fun _:Fin 3=>ℝ) 0).symm.comp ((MeasurePreserving.id volume).prod (volume_preserving_finTwoArrow ℝ).symm))
    --> this : MeasurePreserving (WithLp.toLp 2 ∘ ⇑(MeasurableEquiv.piFinSuccAbove (fun x => ℝ) 0).symm ∘ Prod.map id ⇑MeasurableEquiv.finTwoArrow.symm) (volume.prod volume) volume
    refine this.congr (by unfold vec;fun_prop) (.of_forall fun p=>?_)
    --> p : ℝ × ℝ × ℝ
    --> ⊢ (WithLp.toLp 2 ∘ ⇑(MeasurableEquiv.piFinSuccAbove (fun x => ℝ) 0).symm ∘ Prod.map id ⇑MeasurableEquiv.finTwoArrow.symm) p = (fun p => vec p.1 p.2.1 p.2.2) p
    ext i;/-> i : Fin 3  ⊢ (… p).ofLp i = ((fun p => vec p.1 p.2.1 p.2.2) p).ofLp i -/ fin_cases i <;> simp [vec,ee] <;> rfl
  let g:ℝ×ℝ→ENNReal:=fun p=>∫⁻y in Ioo (-π) π,.ofReal p.2*f (vec p.1 (p.2*cos y) (p.2*sin y))
  have mg:Measurable g:=Measurable.lintegral_prod_right (by unfold vec Function.uncurry;/-> ⊢ Measurable fun a => (fun p y => ENNReal.ofReal p.2 * f (p.1 • ee 0 + (p.2 * cos y) • ee 1 + (p.2 * sin y) • ee 2)) a.1 a.2 -/ fun_prop)
  have e:∫⁻x,f x=∫⁻p,g p:=by
    rw [←m.lintegral_comp h]
    --> ⊢ ∫⁻ (a : ℝ × ℝ × ℝ), f (vec a.1 a.2.1 a.2.2) ∂volume = ∫⁻ (p : ℝ × ℝ), g p
    refine (lintegral_prod _ (by unfold vec;fun_prop)).trans (.trans (lintegral_congr fun z=>?_) (lintegral_prod _ mg.aemeasurable).symm)
    --> z : ℝ  ⊢ ∫⁻ (y : ℝ × ℝ), f (vec (z, y).1 (z, y).2.1 (z, y).2.2) = ∫⁻ (y : ℝ), g (z, y) ∂volume
    rw [pol _ (by unfold vec;/-> ⊢ Measurable fun y => f ((z, y).1 • ee 0 + (z, y).2.1 • ee 1 + (z, y).2.2 • ee 2) -/ fun_prop)]
    --> ⊢ ∫⁻ (r : ℝ) in Ioi 0, ∫⁻ (x : ℝ) in Ioo (-π) π, ENNReal.ofReal r * f (vec (z, r * cos x, r * sin x).1 (z, r * cos x, r * sin x).2.1 (z, r * cos x, r * sin x).2.2) = ∫⁻ (y : ℝ), g (z, y) ∂volume
    apply setLIntegral_eq_of_support_subset
    --> ⊢ (Function.support fun x => ∫⁻ (x_1 : ℝ) in Ioo (-π) π, ENNReal.ofReal x * f (vec (z, x * cos x_1, x * sin x_1).1 (z, x * cos x_1, x * sin x_1).2.1 (z, x * cos x_1, x * sin x_1).2.2)) ⊆ Ioi 0
    intro r hr;by_contra k
    --> r : ℝ
    --> hr : r ∈ Function.support fun x => ∫⁻ (x_1 : ℝ) in Ioo (-π) π, ENNReal.ofReal x * f (vec (z, x * cos x_1, x * sin x_1).1 (z, x * cos x_1, x * sin x_1).2.1 (z, x * cos x_1, x * sin x_1).2.2)
    --> k : r ∉ Ioi 0  ⊢ False
    simp [ENNReal.ofReal_of_nonpos (not_lt.1 k)] at hr
  rw [e,pol g mg,lintegral_map h sphc.measurable,lintegral_withDensity_eq_lintegral_mul _ (by fun_prop) (by unfold sph vec;fun_prop),lintegral_prod _ (by unfold sph vec;/-> ⊢ AEMeasurable ((fun p => …) * fun a => f ((a.1 * cos a.2.1) • ee 0 + (a.1 * sin a.2.1 * cos a.2.2) • ee 1 + (a.1 * sin a.2.1 * sin a.2.2) • ee 2)) ((volume.restrict (Ioi 0)).prod ((volume.restrict (Icc 0 π)).prod (volume.restrict (Icc (-π) π)))) -/ fun_prop)]
  --> ⊢ ∫⁻ (r : ℝ) in Ioi 0, ∫⁻ (x : ℝ) in Ioo (-π) π, ENNReal.ofReal r * g (r * cos x, r * sin x) = ∫⁻ (x : ℝ) in Ioi 0, ∫⁻ (y : ℝ × ℝ), ((fun p => …) * fun a => f (sph a.1 a.2.1 a.2.2)) (x, y) ∂(volume.restrict (Icc 0 π)).prod (volume.restrict (Icc (-π) π))
  refine setLIntegral_congr_fun measurableSet_Ioi fun r (hr:0<r)=>?_
  --> r : ℝ;  hr : 0 < r  ⊢ … = ∫⁻ (y : ℝ × ℝ), … (r, y) ∂…
  simp only [Pi.mul_apply,←restrict_Ioo_eq_restrict_Icc]
  --> ⊢ … = ∫⁻ (y : ℝ × ℝ), ENNReal.ofReal (r * (r * sin y.1)) * f (sph r y.1 y.2) ∂(volume.restrict (Ioo 0 π)).prod (volume.restrict (Ioo (-π) π))
  rw [lintegral_prod _ (by unfold sph vec;fun_prop),←lintegral_indicator measurableSet_Ioo,←lintegral_indicator measurableSet_Ioo]
  --> ⊢ ∫⁻ (a : ℝ), (Ioo (-π) π).indicator (fun x => …) a = ∫⁻ (a : ℝ), (Ioo 0 π).indicator (fun x => ∫⁻ (y : ℝ) in Ioo (-π) π, ENNReal.ofReal (r * (r * sin (x, y).1)) * f (sph r (x, y).1 (x, y).2)) a
  refine lintegral_congr fun x=>?_
  --> x : ℝ  ⊢ (Ioo (-π) π).indicator … x = (Ioo 0 π).indicator … x
  simp only [indicator,mem_Ioo]
  --> ⊢ (if -π < x ∧ x < π then … else 0) = if 0 < x ∧ x < π then ∫⁻ (y : ℝ) in Ioo (-π) π, ENNReal.ofReal (r * (r * sin x)) * f (sph r x y) else 0
  split_ifs with a b b
  --> a : -π < x ∧ x < π;  b : 0 < x ∧ x < π
  --> ⊢ ENNReal.ofReal r * g (r * cos x, r * sin x) = ∫⁻ (y : ℝ) in Ioo (-π) π, ENNReal.ofReal (r * (r * sin x)) * f (sph r x y)
  · rw [←lintegral_const_mul' _ _ ENNReal.ofReal_ne_top];/-> ⊢ ∫⁻ (a : ℝ) in Ioo (-π) π, ENNReal.ofReal r * (ENNReal.ofReal (r * cos x, r * sin x).2 * f (vec (r * cos x, r * sin x).1 ((r * cos x, r * sin x).2 * cos a) ((r * cos x, r * sin x).2 * sin a))) = … -/ simp only [sph,ENNReal.ofReal_mul hr.le,mul_assoc]
  --> a : -π < x ∧ x < π;  b : ¬(0 < x ∧ x < π)  ⊢ ENNReal.ofReal r * g (r * cos x, r * sin x) = 0
  · simp [g,ENNReal.ofReal_mul hr.le,ENNReal.ofReal_of_nonpos (sin_nonpos_of_nonpos_of_neg_pi_le (not_lt.1 fun k=>b ⟨k,a.2⟩) a.1.le)]
  --> a : ¬(-π < x ∧ x < π);  b : 0 < x ∧ x < π
  --> ⊢ 0 = ∫⁻ (y : ℝ) in Ioo (-π) π, ENNReal.ofReal (r * (r * sin x)) * f (sph r x y)
  · exact (a ⟨by linarith [b.1,pi_pos],b.2⟩).elim
  --> a : ¬(-π < x ∧ x < π);  b : ¬(0 < x ∧ x < π)  ⊢ 0 = 0
  · rfl
lemma sphi {f:Space→ℝ} (h:Integrable f) (K:ℝ→ℝ) (e:∀r>0,K r=r^2*sv fun x y=>f (sph r x y)):Tendsto (fun R=>∫r in 0..R,K r) atTop (𝓝 ((∫x,f x)/(4*π))):=by
  rw [sphm] at h ⊢
  --> h : Integrable f (Measure.map (fun p => sph p.1 p.2.1 p.2.2) (((volume.restrict (Ioi 0)).prod ((volume.restrict (Icc 0 π)).prod (volume.restrict (Icc (-π) π)))).withDensity fun p => ENNReal.ofReal (p.1 * (p.1 * sin p.2.1))))
  --> ⊢ Tendsto (fun R => ∫ (r : ℝ) in 0..R, K r) atTop (𝓝 ((∫ (x : Space), f x ∂Measure.map (fun p => sph p.1 p.2.1 p.2.2) (((volume.restrict (Ioi 0)).prod ((volume.restrict (Icc 0 π)).prod (volume.restrict (Icc (-π) π)))).withDensity fun p => ENNReal.ofReal (p.1 * (p.1 * sin p.2.1)))) / (4 * π)))
  have i:=h.comp_measurable sphc.measurable
  --> i : Integrable (f ∘ fun p => sph p.1 p.2.1 p.2.2) (((volume.restrict (Ioi 0)).prod ((volume.restrict (Icc 0 π)).prod (volume.restrict (Icc (-π) π)))).withDensity fun p => ENNReal.ofReal (p.1 * (p.1 * sin p.2.1)))
  rw [integrable_withDensity_iff_integrable_smul' (by fun_prop) (by simp)] at i
  --> i : Integrable (fun x => (ENNReal.ofReal (x.1 * (x.1 * sin x.2.1))).toReal • (f ∘ fun p => sph p.1 p.2.1 p.2.2) x) …
  simp only [Function.comp] at i
  --> i : Integrable (fun x => … • f (sph x.1 x.2.1 x.2.2)) …
  rw [integral_map sphc.aemeasurable h.1,integral_withDensity_eq_integral_toReal_smul (by fun_prop) (by simp),integral_prod _ i,←integral_div]
  --> ⊢ Tendsto (fun R => ∫ (r : ℝ) in 0..R, K r) atTop (𝓝 (∫ (a : ℝ) in Ioi 0, (∫ (y : ℝ × ℝ), (ENNReal.ofReal ((a, y).1 * ((a, y).1 * sin (a, y).2.1))).toReal • f (sph (a, y).1 (a, y).2.1 (a, y).2.2) ∂(volume.restrict (Icc 0 π)).prod (volume.restrict (Icc (-π) π))) / (4 * π)))
  have k {g:ℝ→ℝ} (a:IntegrableOn g (Ioi 0)) (b:g=ᵐ[volume.restrict (Ioi 0)]K):Tendsto (fun R=>∫r in 0..R,K r) atTop (𝓝 (∫r in Ioi 0,g r)):=by
    rw [integral_congr_ae b];/-> ⊢ Tendsto (fun R => ∫ (r : ℝ) in 0..R, K r) atTop (𝓝 (∫ (a : ℝ) in Ioi 0, K a)) -/ exact intervalIntegral_tendsto_integral_Ioi 0 (a.congr b) tendsto_id
  apply k (i.integral_prod_left.div_const _)
  --> ⊢ (fun x => (∫ (y : ℝ × ℝ), (ENNReal.ofReal ((x, y).1 * ((x, y).1 * sin (x, y).2.1))).toReal • f (sph (x, y).1 (x, y).2.1 (x, y).2.2) ∂…) / (4 * π)) =ᵐ[volume.restrict (Ioi 0)] K
  filter_upwards [i.prod_right_ae,ae_restrict_mem measurableSet_Ioi] with r j (hr:0<r)
  --> r : ℝ
  --> j : Integrable (fun y => (ENNReal.ofReal (r * (r * sin y.1))).toReal • f (sph r y.1 y.2)) ((volume.restrict (Icc 0 π)).prod (volume.restrict (Icc (-π) π)))
  --> hr : 0 < r
  --> ⊢ (∫ (y : ℝ × ℝ), (ENNReal.ofReal (r * (r * sin y.1))).toReal • f (sph r y.1 y.2) ∂…) / (4 * π) = K r
  rw [integral_prod _ j,e r hr,sv,bv,←integral_div,←integral_div,←integral_const_mul]
  --> ⊢ ∫ (a : ℝ) in Icc 0 π, (∫ (y : ℝ) in Icc (-π) π, (ENNReal.ofReal (r * (r * sin (a, y).1))).toReal • f (sph r (a, y).1 (a, y).2)) / (4 * π) = ∫ (a : ℝ) in Icc 0 π, r ^ 2 * ((sin a * av fun y => f (sph r a y)) / 2)
  refine setIntegral_congr_fun measurableSet_Icc fun x hx=>?_
  --> x : ℝ;  hx : x ∈ Icc 0 π
  --> ⊢ (∫ (y : ℝ) in Icc (-π) π, (ENNReal.ofReal (r * (r * sin (x, y).1))).toReal • f (sph r (x, y).1 (x, y).2)) / (4 * π) = r ^ 2 * ((sin x * av fun y => f (sph r x y)) / 2)
  have:=sin_nonneg_of_mem_Icc hx
  --> this : 0 ≤ sin x
  simp only [smul_eq_mul,integral_const_mul,av]
  --> ⊢ ((ENNReal.ofReal (r * (r * sin x))).toReal * ∫ (a : ℝ) in Icc (-π) π, f (sph r x a)) / (4 * π) = r ^ 2 * (sin x * ((∫ (a : ℝ) in Icc (-π) π, f (sph r x a)) / (2 * π)) / 2)
  rw [ENNReal.toReal_ofReal (by positivity)];/-> ⊢ (r * (r * sin x) * …) / (4 * π) = … -/ ring
def hd (f:Space→ℝ) (x:Space):=∑k,fderiv ℝ f x (ee k)^2+(1/4-2/‖x‖)*f x^2
def gs (x:Space):=exp (-‖x‖)/√π
@[fun_prop] lemma gsc:Continuous gs:=by unfold gs;fun_prop
set_option maxHeartbeats 2000000
lemma hyd {f:Space→ℝ} (h:ContDiff ℝ (⊤:ℕ∞) f) (c:HasCompactSupport f) (i:Integrable (hd f)):0≤(∫x,hd f x)+3/4*(∫x,f x*gs x)^2:=by
  have cf:=h.continuous
  --> cf : Continuous f
  obtain ⟨d,e⟩:∃d:Fin 3→Space→ℝ,∀k x,fderiv ℝ f x (ee k)=d k x:=⟨_,fun _ _=>rfl⟩
  have cd (k):Continuous (d k):=((h.continuous_fderiv (by simp)).clm_apply continuous_const).congr (e k)
  have D {a b c:ℝ→ℝ} {p q s t:ℝ} (A:HasDerivAt a p t) (B:HasDerivAt b q t) (C:HasDerivAt c s t):HasDerivAt (fun t=>f (vec (a t) (b t) (c t))) (p*d 0 (vec (a t) (b t) (c t))+q*d 1 (vec (a t) (b t) (c t))+s*d 2 (vec (a t) (b t) (c t))) t:=
    dc ((h.differentiable (by simp) _).hasFDerivAt.comp_hasDerivAt t (((A.smul_const (ee 0)).fun_add (B.smul_const (ee 1))).fun_add (C.smul_const (ee 2)))) (by simp [e,vec])
  let F:=fun r x y=>f (sph r x y)
  let G:=fun r x y=>cos x*d 0 (sph r x y)+sin x*cos y*d 1 (sph r x y)+sin x*sin y*d 2 (sph r x y)
  let A:=fun r x y=>r*(-sin x*d 0 (sph r x y)+cos x*cos y*d 1 (sph r x y)+cos x*sin y*d 2 (sph r x y))
  let B:=fun r x y=>r*(-sin y*d 1 (sph r x y)+cos y*d 2 (sph r x y))
  let K:=fun r=>sv fun x y=>r^2*G r x y^2+A r x y^2+B r x y^2+(r^2/4-2*r)*F r x y^2
  have Q:=sphi i K (fun r hr=>by
    --> r : ℝ;  hr : r > 0  ⊢ K r = r ^ 2 * sv fun x y => hd f (sph r x y)
    simp only [K,sv,←bvm,←avm]
    --> ⊢ (bv fun x => av fun y => r ^ 2 * G r x y ^ 2 + A r x y ^ 2 + B r x y ^ 2 + (r ^ 2 / 4 - 2 * r) * F r x y ^ 2) = bv fun x => av fun x_1 => r ^ 2 * hd f (sph r x x_1)
    congr 1;ext x;congr 1;ext y
    --> x y : ℝ
    --> ⊢ r ^ 2 * G r x y ^ 2 + A r x y ^ 2 + B r x y ^ 2 + (r ^ 2 / 4 - 2 * r) * F r x y ^ 2 = r ^ 2 * hd f (sph r x y)
    simp only [hd,e,sphn hr.le,Fin.sum_univ_three,A,B,G,F]
    field_simp;ring_nf;simp only [sin_sq];ring)
  --> Q : Tendsto (fun R => ∫ (r : ℝ) in 0..R, K r) atTop (𝓝 ((∫ (x : Space), hd f x) / (4 * π)))
  have j:Integrable fun x=>f x*gs x:=(cf.mul gsc).integrable_of_hasCompactSupport c.mul_right
  have M:=sphi (j.const_mul √π) (fun r=>r^2*exp (-r)*sv (F r)) (fun r hr=>by
    --> r : ℝ;  hr : r > 0
    --> ⊢ r ^ 2 * rexp (-r) * sv (F r) = r ^ 2 * sv fun x y => √π * (f (sph r x y) * gs (sph r x y))
    simp only [sv,←bvm,←avm]
    --> ⊢ (bv fun x => av fun x_1 => r ^ 2 * rexp (-r) * F r x x_1) = bv fun x => av fun x_1 => r ^ 2 * (√π * (f (sph r x x_1) * gs (sph r x x_1)))
    congr 1;ext x;congr 1;ext y
    --> x y : ℝ  ⊢ r ^ 2 * rexp (-r) * F r x y = r ^ 2 * (√π * (f (sph r x y) * gs (sph r x y)))
    simp only [gs,F,sphn hr.le];/-> ⊢ r ^ 2 * rexp (-r) * f (sph r x y) = r ^ 2 * (√π * (f (sph r x y) * (rexp (-r) / √π))) -/ field_simp)
  --> M : Tendsto (fun R => ∫ (r : ℝ) in 0..R, r ^ 2 * rexp (-r) * sv (F r)) atTop (𝓝 ((∫ (x : Space), √π * (f x * gs x)) / (4 * π)))
  have R:=radial (f:=F) (g:=G) (fun r x y=>dc (D (hasDerivAt_mul_const _) ((hasDerivAt_mul_const _).mul_const _) ((hasDerivAt_mul_const _).mul_const _)) rfl) (by fun_prop) (by fun_prop) (by simp only [K,sv];fun_prop) (fun r=>by
    --> r : ℝ
    --> ⊢ ((r ^ 2 * sv fun x1 x2 => G r x1 x2 ^ 2) + (r ^ 2 / 4 - 2 * r + 2) * sv fun x1 x2 => F r x1 x2 ^ 2) - 2 * sv (F r) ^ 2 ≤ K r
    have:=sphere (f:=F r) (g:=A r) (k:=B r)
      (fun x y=>dc (D ((hasDerivAt_cos x).const_mul r) (((hasDerivAt_sin x).const_mul r).mul_const _) (((hasDerivAt_sin x).const_mul r).mul_const _)) (by simp only [A,sph];/-> x y : ℝ  ⊢ (long) -/ ring))
      (fun x y=>dc (D (hasDerivAt_const y _) ((hasDerivAt_cos y).const_mul _) ((hasDerivAt_sin y).const_mul _)) (by simp only [B,sph];ring)) c2 c2 c2 (by simp [F,sph]) (by simp [B,sph])
    --> this : 2 * ((bv fun x => av fun x_1 => F r x x_1 ^ 2) - (bv fun x => av (F r x)) ^ 2) ≤ (bv fun x => av fun x_1 => A r x x_1 ^ 2) + bv fun x => av fun x_1 => B r x x_1 ^ 2
    simp (disch:=fun_prop) only [K,sv,ava,avm,bva,bvm]
    --> ⊢ ((r ^ 2 * bv fun x => av fun x2 => G r x x2 ^ 2) + (r ^ 2 / 4 - 2 * r + 2) * bv fun x => av fun x2 => F r x x2 ^ 2) - 2 * (bv fun x => av (F r x)) ^ 2 ≤ (((r ^ 2 * bv fun x => av fun x2 => G r x x2 ^ 2) + bv fun x => av fun x_1 => A r x x_1 ^ 2) + bv fun x => av fun x_1 => B r x x_1 ^ 2) + (r ^ 2 / 4 - 2 * r) * bv fun x => av fun x2 => F r x x2 ^ 2
    linarith) (by
    --> ⊢ ∀ᶠ (r : ℝ) in atTop, F r = fun x x_1 => 0
    obtain ⟨R,p,q⟩:=c.exists_pos_le_norm
    --> R : ℝ;  p : 0 < R;  q : ∀ (x : Space), R ≤ ‖x‖ → f x = 0
    filter_upwards [eventually_ge_atTop R] with r hr
    --> r : ℝ;  hr : R ≤ r
    ext x y;exact q _ (by rwa [sphn (by linarith)])) Q M
  --> R : 0 ≤ (∫ (x : Space), hd f x) / (4 * π) + 3 * ((∫ (x : Space), √π * (f x * gs x)) / (4 * π)) ^ 2
  rw [integral_const_mul,div_pow,mul_pow,sq_sqrt pi_pos.le] at R
  --> R : 0 ≤ (∫ (x : Space), hd f x) / (4 * π) + 3 * (π * (∫ (a : Space), f a * gs a) ^ 2 / (4 * π) ^ 2)
  refine (mul_nonneg R (by positivity:0≤4*π)).trans_eq ?_
  --> ⊢ ((∫ (x : Space), hd f x) / (4 * π) + 3 * (π * (∫ (a : Space), f a * gs a) ^ 2 / (4 * π) ^ 2)) * (4 * π) = …
  field_simp
lemma gsn:∫x,gs x*gs x=1:=by
  have h:=integral_fun_norm_addHaar (volume:Measure Space) (fun r=>exp (-(2*r)))
  --> h : ∫ (x : Space), rexp (-(2 * ‖x‖)) = Module.finrank ℝ Space • volume.real (Metric.ball 0 1) • ∫ (y : ℝ) in Ioi 0, y ^ (Module.finrank ℝ Space - 1) • rexp (-(2 * y))
  have k:=integral_rpow_mul_exp_neg_mul_Ioi (a:=3) (r:=2) (by simp) (by simp)
  --> k : ∫ (t : ℝ) in Ioi 0, t ^ (3 - 1) * rexp (-(2 * t)) = (1 / 2) ^ 3 * Gamma 3
  have e (x):gs x*gs x=exp (-(2*‖x‖))/π:=by rw [gs,div_mul_div_comm,←exp_add,mul_self_sqrt pi_pos.le];/-> ⊢ rexp (-‖x‖ + -‖x‖) / π = rexp (-(2 * ‖x‖)) / π -/ ring_nf
  simp only [e,integral_div,h]
  --> ⊢ (Module.finrank ℝ Space • volume.real (Metric.ball 0 1) • ∫ (y : ℝ) in Ioi 0, y ^ (Module.finrank ℝ Space - 1) • rexp (-(2 * y))) / π = 1
  norm_num [Measure.real,EuclideanSpace.volume_ball_fin_three] at k ⊢
  --> k : ∫ (t : ℝ) in Ioi 0, t ^ 2 * rexp (-(2 * t)) = 1 / 4
  --> ⊢ 3 * ((ENNReal.ofReal (π * 4 / 3)).toReal * ∫ (y : ℝ) in Ioi 0, y ^ 2 * rexp (-(2 * y))) / π = 1
  rw [k,ENNReal.toReal_ofReal (by positivity)];/-> ⊢ 3 * (π * 4 / 3 * (1 / 4)) / π = 1 -/ field_simp
open Numerics
abbrev Y:=Space×Space×Space
instance : (volume:Measure (Space×Space)).IsAddHaarMeasure:=Measure.prod.instIsAddHaarMeasure _ _
instance : (volume:Measure Y).IsAddHaarMeasure:=Measure.prod.instIsAddHaarMeasure _ _
instance : (volume:Measure (Space×Y)).IsAddHaarMeasure:=Measure.prod.instIsAddHaarMeasure _ _
abbrev Wt:=ℕ→ℝ
notation "R6"=>Finset.range 6
lemma s6 (f:Wt):∑p∈R6,f p=f 0+f 1+f 2+f 3+f 4+f 5:=by simp [Finset.sum_range_succ]
def el (p:ℕ) (y:Y):Space:=match p with |0=>y.1|1=>y.2.1|2=>y.2.2|3=>y.1-y.2.1|4=>y.1-y.2.2|_=>y.2.1-y.2.2
@[fun_prop] lemma eld (p):ContDiff ℝ (⊤:ℕ∞) (el p):=by unfold el;/-> ⊢ ContDiff ℝ ↑⊤ fun y => match p with | 0 => y.1 | 1 => y.2.1 | 2 => y.2.2 | 3 => y.1 - y.2.1 | 4 => y.1 - y.2.2 | x => y.2.1 - y.2.2 -/ split <;> fun_prop
@[fun_prop] lemma elc (p):Continuous (el p):=(eld p).continuous
def qq (a:Wt) (y:Y):=∑p∈R6,a p*‖el p y‖^2
def GG (a:Wt) (y:Y):=exp (-qq a y)
@[fun_prop] lemma qc (a):Continuous (qq a):=by unfold qq;/-> ⊢ Continuous fun y => ∑ p ∈ R6, a p * ‖el p y‖ ^ 2 -/ fun_prop
lemma Gd (a):ContDiff ℝ (⊤:ℕ∞) (GG a):=(ContDiff.sum fun p _=>contDiff_const.mul ((eld p).norm_sq ℝ)).neg.exp
@[fun_prop] lemma Gc (a):Continuous (GG a):=(Gd a).continuous
lemma qa (a b y):qq (a+b) y=qq a y+qq b y:=by simp [qq,add_mul,Finset.sum_add_distrib]
lemma qs (t:ℝ) (a y):qq (t•a) y=t*qq a y:=by simp [qq,Finset.mul_sum,mul_assoc]
lemma Ga (a b y):GG (a+b) y=GG a y*GG b y:=by simp only [GG,qa,neg_add,exp_add]
def DD (a:Wt):=nD (a 0) (a 1) (a 2) (a 3) (a 4) (a 5)
def dd (a:Wt) (p:ℕ):=nd p (a 0) (a 1) (a 2) (a 3) (a 4) (a 5)
def de (a:Wt) (p q:ℕ):=Numerics.ne p q (a 0) (a 1) (a 2) (a 3) (a 4) (a 5)
def be (a:Wt) (p:ℕ):=nb p (a 0) (a 1) (a 2) (a 3) (a 4) (a 5)
def dot (a b:Wt):=∑p∈R6,a p*b p
def PD (a:Wt):=0<a 0+a 3+a 4∧0<dd a 2∧0<DD a
lemma chol {a} (h:PD a):∃u v w A B C:ℝ,0<A∧0<B∧0<C∧A*B*C=DD a∧∀y,qq a y=A*‖y.1+(u•y.2.1+v•y.2.2)‖^2+B*‖y.2.1+w•y.2.2‖^2+C*‖y.2.2‖^2:=by
  obtain ⟨h,i,j⟩:=h
  --> h : 0 < a 0 + a 3 + a 4;  i : 0 < dd a 2;  j : 0 < DD a
  refine ⟨-a 3/(a 0+a 3+a 4),-a 4/(a 0+a 3+a 4),-((a 0+a 3+a 4)*a 5+a 3*a 4)/dd a 2,_,_,_,h,div_pos i h,div_pos j i,by field_simp,fun y=>?_⟩
  --> y : Y
  --> ⊢ qq a y = (a 0 + a 3 + a 4) * ‖y.1 + ((-a 3 / (a 0 + a 3 + a 4)) • y.2.1 + (-a 4 / (a 0 + a 3 + a 4)) • y.2.2)‖ ^ 2 + dd a 2 / (a 0 + a 3 + a 4) * ‖y.2.1 + (-((a 0 + a 3 + a 4) * a 5 + a 3 * a 4) / dd a 2) • y.2.2‖ ^ 2 + DD a / dd a 2 * ‖y.2.2‖ ^ 2
  simp only [qq,s6,el,norm_add_sq_real,norm_sub_sq_real,norm_smul,mul_pow,norm_eq_abs,sq_abs,inner_add_right,real_inner_smul_left,real_inner_smul_right]
  field_simp;simp [dd,DD,nd,nD];ring
lemma qpos {a} (h:PD a) {y:Y} (n:y≠0):0<qq a y:=by
  obtain ⟨u,v,w,A,B,C,_,_,_,_,e⟩:=chol h
  --> u v w A B C : ℝ;  left✝³ : 0 < A;  left✝² : 0 < B;  left✝¹ : 0 < C;  left✝ : A * B * C = DD a
  --> e : ∀ (y : Y), qq a y = A * ‖y.1 + (u • y.2.1 + v • y.2.2)‖ ^ 2 + B * ‖y.2.1 + w • y.2.2‖ ^ 2 + C * ‖y.2.2‖ ^ 2
  rw [e];obtain ⟨x,y,z⟩:=y;dsimp only
  --> x y z : Space;  n : (x, y, z) ≠ 0
  --> ⊢ 0 < A * ‖x + (u • y + v • z)‖ ^ 2 + B * ‖y + w • z‖ ^ 2 + C * ‖z‖ ^ 2
  rcases eq_or_ne z 0 with rfl|k
  swap;/-> k : z ≠ 0 -/ positivity
  --> n : (x, y, 0) ≠ 0  ⊢ 0 < A * ‖x + (u • y + v • 0)‖ ^ 2 + B * ‖y + w • 0‖ ^ 2 + C * ‖0‖ ^ 2
  rcases eq_or_ne y 0 with rfl|k
  --> n : (x, 0, 0) ≠ 0  ⊢ 0 < A * ‖x + (u • 0 + v • 0)‖ ^ 2 + B * ‖0 + w • 0‖ ^ 2 + C * ‖0‖ ^ 2
  · have:x≠0:=by simpa using n
    simp only [smul_zero,add_zero];/-> ⊢ 0 < A * ‖x‖ ^ 2 + B * ‖0‖ ^ 2 + C * ‖0‖ ^ 2 -/ positivity
  --> k : y ≠ 0
  · simp only [smul_zero,add_zero];/-> ⊢ 0 < A * ‖x + u • y‖ ^ 2 + B * ‖y‖ ^ 2 + C * ‖0‖ ^ 2 -/ positivity
lemma ofq {a} (h:∀y:Y,y≠0→0<qq a y):PD a∧∀p<6,0<dd a p:=by
  have k (x y z:ℝ) (n:x≠0∨y≠0∨z≠0):0<a 0*x^2+a 1*y^2+a 2*z^2+a 3*(x-y)^2+a 4*(x-z)^2+a 5*(y-z)^2:=by
    have:=h (x•ee 0,y•ee 0,z•ee 0) (by simp [ee];/-> ⊢ x = 0 → y = 0 → ¬z = 0 -/ tauto)
    --> this : 0 < qq a (x • ee 0, y • ee 0, z • ee 0)
    simpa [qq,s6,el,←sub_smul,norm_smul,ee] using this
  have A:0<a 0+a 3+a 4:=by linarith [k 1 0 0 (by simp)]
  have B:0<a 1+a 3+a 5:=by linarith [k 0 1 0 (by simp)]
  have C:0<a 2+a 4+a 5:=by linarith [k 0 0 1 (by simp)]
  have d:∀p<6,0<dd a p:=by
    intro p hp;interval_cases p <;> simp [dd,nd]
    --> p : ℕ;  hp : 0 < 6  ⊢ 0 < a 1 * (a 2 + a 4 + a 5) + a 2 * (a 3 + a 5) + a 3 * (a 4 + a 5) + a 4 * a 5
    · refine pos_of_mul_pos_right ?_ B.le;/-> ⊢ 0 < (a 1 + a 3 + a 5) * (a 1 * (a 2 + a 4 + a 5) + a 2 * (a 3 + a 5) + a 3 * (a 4 + a 5) + a 4 * a 5) -/ linarith [k 0 (a 5) (a 1+a 3+a 5) (by simp [B.ne'])]
    --> p : ℕ;  hp : 1 < 6  ⊢ 0 < a 0 * (a 2 + a 4 + a 5) + a 2 * (a 3 + a 4) + a 3 * (a 4 + a 5) + a 4 * a 5
    · refine pos_of_mul_pos_right ?_ A.le;/-> ⊢ 0 < (a 0 + a 3 + a 4) * (a 0 * (a 2 + a 4 + a 5) + a 2 * (a 3 + a 4) + a 3 * (a 4 + a 5) + a 4 * a 5) -/ linarith [k (a 4) 0 (a 0+a 3+a 4) (by simp [A.ne'])]
    --> p : ℕ;  hp : 2 < 6  ⊢ 0 < a 0 * (a 1 + a 3 + a 5) + a 1 * (a 3 + a 4) + a 3 * (a 4 + a 5) + a 4 * a 5
    · refine pos_of_mul_pos_right ?_ A.le;/-> ⊢ 0 < (a 0 + a 3 + a 4) * (a 0 * (a 1 + a 3 + a 5) + a 1 * (a 3 + a 4) + a 3 * (a 4 + a 5) + a 4 * a 5) -/ linarith [k (a 3) (a 0+a 3+a 4) 0 (by simp [A.ne'])]
    --> p : ℕ;  hp : 3 < 6  ⊢ 0 < a 0 * (a 2 + a 4 + a 5) + a 1 * (a 2 + a 4 + a 5) + a 2 * (a 4 + a 5)
    · refine pos_of_mul_pos_right ?_ C.le;/-> ⊢ 0 < (a 2 + a 4 + a 5) * (a 0 * (a 2 + a 4 + a 5) + a 1 * (a 2 + a 4 + a 5) + a 2 * (a 4 + a 5)) -/ linarith [k (a 2+a 4+a 5) (a 2+a 4+a 5) (a 4+a 5) (by simp [C.ne'])]
    --> p : ℕ;  hp : 4 < 6  ⊢ 0 < a 0 * (a 1 + a 3 + a 5) + a 1 * (a 2 + a 3 + a 5) + a 2 * (a 3 + a 5)
    · refine pos_of_mul_pos_right ?_ B.le;/-> ⊢ 0 < (a 1 + a 3 + a 5) * (a 0 * (a 1 + a 3 + a 5) + a 1 * (a 2 + a 3 + a 5) + a 2 * (a 3 + a 5)) -/ linarith [k (a 1+a 3+a 5) (a 3+a 5) (a 1+a 3+a 5) (by simp [B.ne'])]
    --> p : ℕ;  hp : 5 < 6  ⊢ 0 < a 0 * (a 1 + a 2 + a 3 + a 4) + a 1 * (a 3 + a 4) + a 2 * (a 3 + a 4)
    · refine pos_of_mul_pos_right ?_ A.le;/-> ⊢ 0 < (a 0 + a 3 + a 4) * (a 0 * (a 1 + a 2 + a 3 + a 4) + a 1 * (a 3 + a 4) + a 2 * (a 3 + a 4)) -/ linarith [k (a 3+a 4) (a 0+a 3+a 4) (a 0+a 3+a 4) (by simp [A.ne'])]
  have e:=d 2 (by simp)
  --> e : 0 < dd a 2
  refine ⟨⟨A,e,pos_of_mul_pos_right ?_ e.le⟩,d⟩
  --> ⊢ 0 < dd a 2 * DD a
  refine (k (a 4*(a 1+a 3+a 5)+a 3*a 5) ((a 0+a 3+a 4)*a 5+a 3*a 4) (dd a 2) (by simp [e.ne'])).trans_eq ?_
  --> ⊢ a 0 * (a 4 * (a 1 + a 3 + a 5) + a 3 * a 5) ^ 2 + a 1 * ((a 0 + a 3 + a 4) * a 5 + a 3 * a 4) ^ 2 + a 2 * dd a 2 ^ 2 + a 3 * (a 4 * (a 1 + a 3 + a 5) + a 3 * a 5 - ((a 0 + a 3 + a 4) * a 5 + a 3 * a 4)) ^ 2 + a 4 * (a 4 * (a 1 + a 3 + a 5) + a 3 * a 5 - dd a 2) ^ 2 + a 5 * ((a 0 + a 3 + a 4) * a 5 + a 3 * a 4 - dd a 2) ^ 2 = dd a 2 * DD a
  simp [dd,DD,nd,nD];ring
lemma dp {a p} (h:PD a) (k:p<6):0<dd a p:=(ofq fun _=>qpos h).2 p k
lemma qn {a} (h:PD a) (y):0≤qq a y:=by
  by_cases k:y=0
  --> k : y = 0
  · simp [k,qq,s6,el]
  --> k : ¬y = 0
  · exact (qpos h k).le
lemma pdn {a b} (h:PD a) (k:∀y,0≤qq b y):PD (a+b):=(ofq fun y n=>by rw [qa];linarith [qpos h n,k y]).1
lemma pda {a b} (h:PD a) (k:PD b):PD (a+b):=pdn h (qn k)
lemma pdo {a} (h:PD a) (b:Wt):∀ᶠt:ℝ in 𝓝 0,PD (a+t•b):=by
  refine IsOpen.mem_nhds (s:={t:ℝ|PD (a+t•b)}) ?_ (by simpa)
  --> ⊢ IsOpen {t | PD (a + t • b)}
  refine (isOpen_lt ?_ ?_).and ((isOpen_lt ?_ ?_).and (isOpen_lt ?_ ?_)) <;> (try simp [dd,DD,nd,nD]) <;> fun_prop
def Has (f:Y→ℝ) (v:ℝ):=Integrable f∧∫y,f y=v
lemma Has.c {f g u v} (h:Has f u) (e:∀y,f y=g y) (k:u=v):Has g v:=by rwa [←funext e,←k]
lemma Has.add {f g u v} (h:Has f u) (k:Has g v):Has (fun y=>f y+g y) (u+v):=⟨h.1.add k.1,by rw [integral_add h.1 k.1,h.2,k.2]⟩
lemma Has.m {f u} (h:Has f u) (c:ℝ):Has (fun y=>c*f y) (c*u):=⟨h.1.const_mul c,by rw [integral_const_mul,h.2]⟩
lemma hsum {n} {f:ℕ→Y→ℝ} {u:Wt} (h:∀p<n,Has (f p) (u p)):Has (fun y=>∑p∈.range n,f p y) (∑p∈.range n,u p):=by
  simp only [←Finset.mem_range] at h
  --> h : ∀ p ∈ Finset.range n, Has (f p) (u p)
  exact ⟨integrable_finset_sum _ fun p k=>(h p k).1,(integral_finset_sum _ fun p k=>(h p k).1).trans (Finset.sum_congr rfl fun p k=>(h p k).2)⟩
lemma shear {X:Type} [MeasureSpace X] [SigmaFinite (volume:Measure X)] (f:Space→ℝ) (g:X→ℝ) (s:X→Space) (a:Measurable f) (b:Measurable g) (c:Measurable s):∫p:Space×X,f (p.1+s p.2)*g p.2=(∫x,f x)*∫x,g x:=by
  have m:=(MeasurePreserving.id (volume:Measure X)).skew_product (g:=fun x (y:Space)=>y+s x) (μc:=volume) (μd:=volume) (by unfold Function.uncurry;fun_prop) (.of_forall fun x=>map_add_right_eq_self _ _)
  --> m : MeasurePreserving (fun p => (id p.1, p.2 + s p.1)) (volume.prod volume) (volume.prod volume)
  rw [←integral_prod_mul,Measure.volume_eq_prod,←integral_prod_swap]
  --> ⊢ ∫ (z : X × Space), f (z.swap.1 + s z.swap.2) * g z.swap.2 ∂volume.prod volume = ∫ (z : Space × X), f z.1 * g z.2 ∂volume.prod volume
  conv_rhs=>rw [←integral_prod_swap,←m.map_eq]
  --> ⊢ … = ∫ (z : X × Space), f z.swap.1 * g z.swap.2 ∂Measure.map (fun p => (id p.1, p.2 + s p.1)) (volume.prod volume)
  rw [integral_map m.aemeasurable (Measurable.aestronglyMeasurable (by fun_prop))];/-> ⊢ … = ∫ (x : X × Space), f (id x.1, x.2 + s x.1).swap.1 * g (id x.1, x.2 + s x.1).swap.2 ∂volume.prod volume -/ rfl
def CC:=(π*√π)^3
lemma Cp:0<CC:=by unfold CC;/-> ⊢ 0 < (π * √π) ^ 3 -/ positivity
lemma I0 {a} (h:PD a):Has (GG a) (CC/(DD a*√(DD a))):=by
  suffices e:∫y,GG a y=CC/(DD a*√(DD a)) from ⟨.of_integral_ne_zero (by have:=h.2.2;have:=Cp;rw [e];positivity),e⟩
  obtain ⟨u,v,w,A,B,C,i,j,k,d,e⟩:=chol h
  --> u v w A B C : ℝ;  i : 0 < A;  j : 0 < B;  k : 0 < C;  d : A * B * C = DD a
  --> e : ∀ (y : Y), qq a y = A * ‖y.1 + (u • y.2.1 + v • y.2.2)‖ ^ 2 + B * ‖y.2.1 + w • y.2.2‖ ^ 2 + C * ‖y.2.2‖ ^ 2
  have g {A:ℝ} (h:0<A):∫x:Space,exp (-A*‖x‖^2)=π/A*(√π/√A):=by
    rw [GaussianFourier.integral_rexp_neg_mul_sq_norm h,←sqrt_div pi_pos.le,sqrt_eq_rpow,←rpow_one_add' (by positivity) (by norm_num)];/-> ⊢ (π / A) ^ (↑(Module.finrank ℝ Space) / 2) = (π / A) ^ (1 + 1 / 2) -/ norm_num
  simp only [GG,e,neg_add,exp_add,←neg_mul,mul_assoc]
  --> ⊢ ∫ (y : Y), rexp (-A * ‖y.1 + (u • y.2.1 + v • y.2.2)‖ ^ 2) * (rexp (-B * ‖y.2.1 + w • y.2.2‖ ^ 2) * rexp (-C * ‖y.2.2‖ ^ 2)) = CC / (DD a * √(DD a))
  rw [shear (fun x=>exp (-A*‖x‖^2)) (fun p:Space×Space=>exp (-B*‖p.1+w•p.2‖^2)*exp (-C*‖p.2‖^2)) (fun p=>u•p.1+v•p.2) (by fun_prop) (by fun_prop) (by fun_prop),shear (fun x=>exp (-B*‖x‖^2)) (fun p:Space=>exp (-C*‖p‖^2)) (fun p=>w•p) (by fun_prop) (by fun_prop) (by fun_prop),g i,g j,g k,←d,sqrt_mul' _ k.le,sqrt_mul i.le,CC];/-> ⊢ π / A * (√π / √A) * (π / B * (√π / √B) * (π / C * (√π / √C))) = (π * √π) ^ 3 / (A * B * C * (√A * √B * √C)) -/ ring
lemma step {W:Y→ℝ} {F:Wt→ℝ} (m:Measurable W) (H:∀a,PD a→Has (fun y=>W y*GG a y) (F a)) {a} (h:PD a) (b:Wt) {v} (d:HasDerivAt (fun t:ℝ=>F (a+t•b)) v 0):Has (fun y=>W y*qq b y*GG a y) (-v):=by
  obtain ⟨e,ep,k⟩:=Metric.nhds_basis_closedBall.eventually_iff.1 (pdo h b)
  --> e : ℝ;  ep : 0 < e;  k : ∀ ⦃x : ℝ⦄, x ∈ Metric.closedBall 0 e → PD (a + x • b)
  have B (y):e*|qq b y|≤qq a y:=by
    have i:=qn (@k e (by simp [abs_of_pos ep])) y
    --> i : 0 ≤ qq (a + e • b) y
    have j:=qn (@k (-e) (by simp [abs_of_pos ep])) y
    --> j : 0 ≤ qq (a + -e • b) y
    rw [qa,qs] at i j
    --> i : 0 ≤ qq a y + e * qq b y;  j : 0 ≤ qq a y + -e * qq b y
    rcases abs_choice (qq b y) with r|r <;> rw [r] <;> linarith
  have h2:PD ((1/2:ℝ)•a):=(ofq fun y n=>by rw [qs];linarith [qpos h n]).1
  have T:=hasDerivAt_integral_of_dominated_loc_of_deriv_le (μ:=volume) (F:=fun (t:ℝ) y=>W y*GG (a+t•b) y) (F':=fun t y=>W y*(GG (a+t•b) y* -qq b y)) (Metric.ball_mem_nhds 0 (by positivity:0<e/4)) (.of_forall fun _=>Measurable.aestronglyMeasurable (by fun_prop)) (by simpa using (H a h).1) (Measurable.aestronglyMeasurable (by fun_prop)) (.of_forall fun y t ht=>by
    --> y : Y;  t : ℝ;  ht : t ∈ Metric.ball 0 (e / 4)
    --> ⊢ ‖W y * (GG (a + t • b) y * -qq b y)‖ ≤ ‖W y * GG ((1 / 2) • a) y‖ * (4 / e)
    have ht:|t|<e/4:=by simpa using ht
    show _≤‖W y*GG ((1/2:ℝ)•a) y‖*(4/e)
    simp only [norm_mul,norm_neg,norm_eq_abs,GG,abs_exp,qa,qs,mul_assoc]
    --> ⊢ |W y| * (rexp (-(qq a y + t * qq b y)) * |qq b y|) ≤ |W y| * (rexp (-(1 / 2 * qq a y)) * (4 / e))
    refine mul_le_mul_of_nonneg_left ?_ (abs_nonneg _)
    --> ⊢ rexp (-(qq a y + t * qq b y)) * |qq b y| ≤ rexp (-(1 / 2 * qq a y)) * (4 / e)
    have i:=neg_abs_le (t*qq b y);rw [abs_mul] at i
    --> i : -(|t| * |qq b y|) ≤ t * qq b y
    calc _≤exp (-(1/2*qq a y)-qq a y/4)*(4*exp (qq a y/4)/e):=mul_le_mul (exp_le_exp.2 (by nlinarith [B y,abs_nonneg (qq b y)])) (by rw [le_div_iff₀ ep];linarith [B y,add_one_le_exp (qq a y/4)]) (abs_nonneg _) (exp_pos _).le
      _=_:=by rw [exp_sub];field_simp) ((H _ h2).1.norm.mul_const (4/e)) (.of_forall fun y t _=>by
    --> y : Y;  t : ℝ;  x✝ : t ∈ Metric.ball 0 (e / 4)
    --> ⊢ HasDerivAt (fun x => W y * GG (a + x • b) y) (W y * (GG (a + t • b) y * -qq b y)) t
    simp only [GG,qa,qs];/-> ⊢ HasDerivAt (fun x => W y * rexp (-(qq a y + x * qq b y))) (W y * (rexp (-(qq a y + t * qq b y)) * -qq b y)) t -/ exact (((hasDerivAt_mul_const _).const_add _).fun_neg.exp).const_mul _)
  --> T : Integrable (fun y => W y * (GG (a + 0 • b) y * -qq b y)) volume ∧ HasDerivAt (fun n => ∫ (a_1 : Y), W a_1 * GG (a + n • b) a_1) (∫ (a_1 : Y), W a_1 * (GG (a + 0 • b) a_1 * -qq b a_1)) 0
  have u:=T.2.unique (d.congr_of_eventuallyEq ((pdo h b).mono fun t k=>(H _ k).2))
  --> u : ∫ (a_1 : Y), W a_1 * (GG (a + 0 • b) a_1 * -qq b a_1) = v
  exact (Has.m ⟨T.1,u⟩ (-1)).c (fun y=>by simp;ring) (by ring)
lemma Dx (a b:Wt) (t:ℝ):DD (a+t•b)=DD a+t*dot (dd a) b+t^2*dot (dd b) a+t^3*DD b:=by simp [DD,dd,dot,s6,nD,nd];ring
lemma dx (a b:Wt) (t:ℝ) {p} (h:p<6):dd (a+t•b) p=dd a p+t*dot (de a p) b+t^2*dd b p+t^3*0:=by interval_cases p <;> simp [de,dd,dot,s6,Numerics.ne,nd] <;> ring
lemma cub (a b c d:ℝ):HasDerivAt (fun t:ℝ=>a+t*b+t^2*c+t^3*d) b 0:=dc ((((hasDerivAt_mul_const b).const_add a).fun_add ((hasDerivAt_pow 2 _).mul_const c)).fun_add ((hasDerivAt_pow 3 _).mul_const d)) (by simp)
lemma Dd (a b:Wt):HasDerivAt (fun t:ℝ=>DD (a+t•b)) (dot (dd a) b) 0:=by simp only [Dx];/-> ⊢ HasDerivAt (fun t => DD a + t * dot (dd a) b + t ^ 2 * dot (dd b) a + t ^ 3 * DD b) (dot (dd a) b) 0 -/ apply cub
lemma ddd (a b:Wt) {p} (h:p<6):HasDerivAt (fun t:ℝ=>dd (a+t•b) p) (dot (de a p) b) 0:=by simp only [dx _ _ _ h];/-> ⊢ HasDerivAt (fun t => dd a p + t * dot (de a p) b + t ^ 2 * dd b p + t ^ 3 * 0) (dot (de a p) b) 0 -/ apply cub
lemma dro {f g:ℝ→ℝ} {u v} (a:HasDerivAt f u 0) (b:HasDerivAt g v 0) (h:0<f 0) (k:0<g 0):HasDerivAt (fun t=>CC/(f t*√(g t))) (-(CC/(f 0*√(g 0))*(u/f 0+v/(2*g 0)))) 0:=
  dc ((hasDerivAt_const _ CC).fun_div (a.fun_mul (b.sqrt k.ne')) (by positivity)) (by have s:=sqrt_pos.2 k;have e:=sq_sqrt k.le;generalize √(g 0)=z at *;rw [←e];field_simp;/-> z : ℝ;  s : 0 < z;  e : z ^ 2 = g 0  ⊢ 0 * f 0 * z ^ 2 * 2 - CC * (z ^ 2 * u * 2 + f 0 * v) = -(CC * (z ^ 2 * u * 2 + f 0 * v)) -/ ring)
lemma I1 {a} (h:PD a) (b):Has (fun y=>qq b y*GG a y) (CC/(DD a*√(DD a))*(3/2*(dot (dd a) b/DD a))):=
  (step (W:=fun _=>1) measurable_const (fun a h=>(I0 h).c (by simp) rfl) h b (dro (Dd a b) (Dd a b) (by simpa using h.2.2) (by simpa using h.2.2))).c (by simp) (by simp only [zero_smul,add_zero];/-> ⊢ - -(CC / (DD a * √(DD a)) * (dot (dd a) b / DD a + dot (dd a) b / (2 * DD a))) = CC / (DD a * √(DD a)) * (3 / 2 * (dot (dd a) b / DD a)) -/ ring)
lemma I2 {a} (h:PD a) (b c):Has (fun y=>qq b y*qq c y*GG a y) (CC/(DD a*√(DD a))*(15/4*dot (dd a) b*dot (dd a) c/DD a^2-3/2*dot (fun p=>dot (de a p) c) b/DD a)):=by
  have d:HasDerivAt (fun t:ℝ=>dot (dd (a+t•c)) b) (dot (fun p=>dot (de a p) c) b) 0:=HasDerivAt.fun_sum fun p k=>(ddd a c (Finset.mem_range.1 k)).mul_const _
  have k:=h.2.2
  --> k : 0 < DD a
  exact (step (qc b).measurable (fun a h=>I1 h b) h c ((dro (Dd a c) (Dd a c) (by simpa) (by simpa)).fun_mul ((d.fun_div (Dd a c) (by simpa using k.ne')).const_mul (3/2)))).c (by simp) (by simp only [zero_smul,add_zero];field_simp;/-> ⊢ -(CC * 3 * (-(dot (dd a) c * (2 + 1) * dot (dd a) b) + 2 * (DD a * dot (fun p => dot (de a p) c) b - dot (dd a) c * dot (dd a) b)) * 4) = CC * 2 * (dot (dd a) c * 2 * dot (dd a) b * 15 - DD a * 3 * dot (fun p => dot (de a p) c) b * 4) -/ ring)
def un (p:ℕ):Wt:=fun q=>if q=p then 1 else 0
def co (p:ℕ) (y:Y):=√π/‖el p y‖/2
@[fun_prop] lemma com (p):Measurable (co p):=by unfold co;/-> ⊢ Measurable fun y => √π / ‖el p y‖ / 2 -/ fun_prop
lemma qu {p} (h:p<6) (y):qq (un p) y=‖el p y‖^2:=by simp [qq,un,h]
lemma Du (a:Wt) (t:ℝ) {p} (h:p<6):DD (a+t•un p)=DD a+t*dd a p:=by interval_cases p <;> simp [DD,dd,un,nD,nd] <;> ring
lemma du (a:Wt) (t:ℝ) {p q} (h:p<6) (k:q<6):dd (a+t•un q) p=dd a p+t*de a p q:=by
  have:dd (un q) p=0:=by interval_cases p <;> interval_cases q <;> simp [dd,nd,un]
  rw [dx _ _ _ h,this];/-> ⊢ dd a p + t * dot (de a p) (un q) + t ^ 2 * 0 + t ^ 3 * 0 = dd a p + t * de a p q -/ simp [dot,un,k]
lemma coul {W:Y→ℝ} {F:Wt→ℝ} (m:Measurable W) (w:∀y,0≤W y) (H:∀a,PD a→Has (fun y=>W y*GG a y) (F a)) {a p} (h:PD a) (k:p<6) {v} (e:∫t:ℝ in Ioi 0,F (a+t^2•un p)=v) (n:v≠0):Has (fun y=>W y*co p y*GG a y) v:=by
  have P (t:ℝ):=H (a+t^2•un p) (pdn h fun y=>by rw [qs,qu k];/-> t : ℝ;  y : Y  ⊢ 0 ≤ t ^ 2 * ‖el p y‖ ^ 2 -/ positivity)
  --> P : ∀ (t : ℝ), Has (fun y => W y * GG (a + t ^ 2 • un p) y) (F (a + t ^ 2 • un p))
  have i:Integrable (fun z:ℝ×Y=>W z.2*GG (a+z.1^2•un p) z.2) ((volume.restrict (Ioi 0)).prod volume):=by
    refine (integrable_prod_iff (Measurable.aestronglyMeasurable (by simp only [GG,qa,qs];fun_prop))).2 ⟨.of_forall fun t=>(P t).1,(Integrable.of_integral_ne_zero (e.trans_ne n)).congr (.of_forall fun t=>?_)⟩
    --> t : ℝ
    --> ⊢ (fun a_1 => F (a + a_1 ^ 2 • un p)) t = (fun x => ∫ (y : Y), ‖W (x, y).2 * GG (a + (x, y).1 ^ 2 • un p) (x, y).2‖) t
    exact (P t).2.symm.trans (integral_congr_ae (.of_forall fun y=>(norm_of_nonneg (mul_nonneg (w y) (exp_pos _).le)).symm))
  refine Has.c ⟨i.integral_prod_right,(integral_prod_symm _ i).symm.trans (integral_prod _ i)⟩ (fun y=>?_) (by simpa only [(P _).2] using e)
  --> y : Y
  --> ⊢ ∫ (x : ℝ) in Ioi 0, W (x, y).2 * GG (a + (x, y).1 ^ 2 • un p) (x, y).2 = W y * co p y * GG a y
  have z (t:ℝ):W y*GG (a+t^2•un p) y=W y*GG a y*exp (-‖el p y‖^2*t^2):=by rw [Ga];simp only [GG,qs,qu k];/-> ⊢ W y * (rexp (-qq a y) * rexp (-(t ^ 2 * ‖el p y‖ ^ 2))) = W y * rexp (-qq a y) * rexp (-‖el p y‖ ^ 2 * t ^ 2) -/ ring_nf
  simp only [z,integral_const_mul,integral_gaussian_Ioi,sqrt_div pi_pos.le,sqrt_sq (norm_nonneg _),co];/-> ⊢ W y * GG a y * (√π / ‖el p y‖ / 2) = W y * (√π / ‖el p y‖ / 2) * GG a y -/ ring
lemma subst {A e:ℝ} (a:0<A) (b:0<e) {F f g:ℝ→ℝ} (d:∀x,HasDerivAt F (f x) x) (p:∀t,0≤g t) (h:∀t,f (t/√(A+t^2*e))*(A/√(A+t^2*e)^3)=g t):∫t in Ioi 0,g t=F (1/√e)-F 0:=by
  have D (t:ℝ):HasDerivAt (fun t=>t/√(A+t^2*e)) (A/√(A+t^2*e)^3) t:=by
    have k:0<A+t^2*e:=by positivity
    refine dc ((hasDerivAt_id' t).fun_div ((((dsq (hasDerivAt_id' t)).mul_const e).const_add A).sqrt k.ne') (by positivity)) ?_
    --> ⊢ (1 * √(A + t ^ 2 * e) - t * (2 * (t * 1) * e / (2 * √(A + t ^ 2 * e)))) / √(A + t ^ 2 * e) ^ 2 = A / √(A + t ^ 2 * e) ^ 3
    field_simp;rw [sq_sqrt k.le];/-> ⊢ A + t ^ 2 * e - t ^ 2 * e = A -/ ring
  have L:Tendsto (fun t:ℝ=>1/√(A/t^2+e)) atTop (𝓝 (1/√(0+e))):=tendsto_const_nhds.div ((tendsto_const_nhds.div_atTop (tendsto_pow_atTop two_ne_zero)).add_const e).sqrt (by positivity)
  have M:=L.congr' (f₂:=fun t=>t/√(A+t^2*e)) (by
    --> ⊢ (fun t => 1 / √(A / t ^ 2 + e)) =ᶠ[atTop] fun t => t / √(A + t ^ 2 * e)
    filter_upwards [eventually_gt_atTop 0] with t k
    --> t : ℝ;  k : 0 < t  ⊢ 1 / √(A / t ^ 2 + e) = t / √(A + t ^ 2 * e)
    rw [show A/t^2+e=(A+t^2*e)/t^2 by field_simp,sqrt_div (by positivity),sqrt_sq k.le,one_div_div])
  --> M : Tendsto (fun t => t / √(A + t ^ 2 * e)) atTop (𝓝 (1 / √(0 + e)))
  simpa using integral_Ioi_of_hasDerivAt_of_nonneg' (a:=0) (fun t _=>dc ((d _).comp t (D t)) (h t)) (fun t _=>p t) ((d _).continuousAt.tendsto.comp M)
lemma J0 {a p} (h:PD a) (k:p<6):Has (fun y=>co p y*GG a y) (CC/(DD a*√(dd a p))):=by
  have A:=h.2.2;have B:=dp h k;have C:=Cp
  --> A : 0 < DD a;  B : 0 < dd a p;  C : 0 < CC
  refine (coul (W:=fun _=>1) measurable_const (by simp) (fun a h=>(I0 h).c (by simp) rfl) h k (v:=CC/(DD a*√(dd a p))) ?_ (by positivity)).c (by simp) rfl
  --> ⊢ ∫ (t : ℝ) in Ioi 0, CC / (DD (a + t ^ 2 • un p) * √(DD (a + t ^ 2 • un p))) = CC / (DD a * √(dd a p))
  simp only [Du _ _ k]
  --> ⊢ ∫ (t : ℝ) in Ioi 0, CC / ((DD a + t ^ 2 * dd a p) * √(DD a + t ^ 2 * dd a p)) = CC / (DD a * √(dd a p))
  refine (subst A B (fun x=>hasDerivAt_mul_const (CC/DD a)) (fun t=>by positivity) fun t=>?_).trans (by ring)
  --> t : ℝ
  --> ⊢ CC / DD a * (DD a / √(DD a + t ^ 2 * dd a p) ^ 3) = CC / ((DD a + t ^ 2 * dd a p) * √(DD a + t ^ 2 * dd a p))
  field_simp;/-> ⊢ DD a + t ^ 2 * dd a p = √(DD a + t ^ 2 * dd a p) ^ 2 -/ rw [sq_sqrt (by positivity)]
lemma J1 {a p} (h:PD a) (k:p<6) (b):Has (fun y=>co p y*qq b y*GG a y) (CC/(DD a*√(dd a p))*(dot (dd a) b/DD a+dot (de a p) b/(2*dd a p))):=
  (step (com p) (fun a h=>J0 h k) h b (dro (Dd a b) (ddd a b k) (by simpa using h.2.2) (by simpa using dp h k))).c (by simp) (by simp)
lemma J2 {a p} (h:PD a) (k:p<6):Has (fun y=>co p y*co p y*GG a y) (CC/√(DD a)*(π/2/dd a p)):=by
  have A:=h.2.2;have B:=dp h k;have C:=Cp
  --> A : 0 < DD a;  B : 0 < dd a p;  C : 0 < CC
  refine coul (com p) (fun y=>by unfold co;positivity) (fun a h=>J0 h k) h k ?_ (by positivity)
  --> ⊢ ∫ (t : ℝ) in Ioi 0, CC / (DD (a + t ^ 2 • un p) * √(dd (a + t ^ 2 • un p) p)) = CC / √(DD a) * (π / 2 / dd a p)
  have z:de a p p=0:=by interval_cases p <;> simp [de,Numerics.ne]
  simp only [Du _ _ k,du _ _ k k,z,mul_zero,add_zero]
  --> ⊢ ∫ (t : ℝ) in Ioi 0, CC / ((DD a + t ^ 2 * dd a p) * √(dd a p)) = CC / √(DD a) * (π / 2 / dd a p)
  obtain ⟨x,hx,e⟩:∃x>0,x^2=DD a:=⟨_,sqrt_pos.2 A,sq_sqrt A.le⟩
  obtain ⟨y,hy,f⟩:∃x>0,x^2=dd a p:=⟨_,sqrt_pos.2 B,sq_sqrt B.le⟩
  rw [←e,←f,sqrt_sq hx.le,sqrt_sq hy.le]
  --> ⊢ ∫ (t : ℝ) in Ioi 0, CC / ((x ^ 2 + t ^ 2 * y ^ 2) * y) = CC / x * (π / 2 / y ^ 2)
  have u (t:ℝ):CC/((x^2+t^2*y^2)*y)=CC/x^2/y*(1+(y/x*t)^2)⁻¹:=by field_simp
  simp only [u,integral_const_mul]
  --> ⊢ CC / x ^ 2 / y * ∫ (a : ℝ) in Ioi 0, (1 + (y / x * a) ^ 2)⁻¹ = CC / x * (π / 2 / y ^ 2)
  rw [integral_comp_mul_left_Ioi (fun t:ℝ=>(1+t^2)⁻¹) 0 (div_pos hy hx)];simp;/-> ⊢ CC / x ^ 2 / y * (x / y * (π / 2)) = CC / x * (π / 2 / y ^ 2) -/ field_simp
lemma J3 {a p q} (h:PD a) (k:p<6) (l:q<p):Has (fun y=>co p y*co q y*GG a y) (CC/√(DD a)*jz (DD a) (de a p q) (kk p q (a 0) (a 1) (a 2) (a 3) (a 4) (a 5))):=by
  have A:=h.2.2;have B:=dp h k;have C:=Cp;have m:=l.trans k;have B':=dp h m
  --> A : 0 < DD a;  B : 0 < dd a p;  C : 0 < CC;  m : q < 6;  B' : 0 < dd a q
  have e:kk p q (a 0) (a 1) (a 2) (a 3) (a 4) (a 5)^2=dd a p*dd a q-DD a*de a p q:=by interval_cases p <;> interval_cases q <;> simp [kk,dd,DD,de,nd,nD,Numerics.ne] <;> ring
  have P:0<de a p q:=by
    have w:=fun y=>@qpos a h y
    --> w : ∀ (y : Y), y ≠ 0 → 0 < qq a y
    have w:=And.intro (w (ee 0,0,0)) <| And.intro (w (0,ee 0,0)) <| And.intro (w (0,0,ee 0)) <| And.intro (w (ee 0,ee 0,0)) <| And.intro (w (ee 0,0,ee 0)) <| And.intro (w (0,ee 0,ee 0)) (w (ee 0,ee 0,ee 0))
    --> w : ((ee 0, 0, 0) ≠ 0 → 0 < qq a (ee 0, 0, 0)) ∧ ((0, ee 0, 0) ≠ 0 → 0 < qq a (0, ee 0, 0)) ∧ ((0, 0, ee 0) ≠ 0 → 0 < qq a (0, 0, ee 0)) ∧ ((ee 0, ee 0, 0) ≠ 0 → 0 < qq a (ee 0, ee 0, 0)) ∧ ((ee 0, 0, ee 0) ≠ 0 → 0 < qq a (ee 0, 0, ee 0)) ∧ ((0, ee 0, ee 0) ≠ 0 → 0 < qq a (0, ee 0, ee 0)) ∧ ((ee 0, ee 0, ee 0) ≠ 0 → 0 < qq a (ee 0, ee 0, ee 0))
    simp [qq,s6,el,ee] at w
    --> w : 0 < a 0 + a 3 + a 4 ∧ 0 < a 1 + a 3 + a 5 ∧ 0 < a 2 + a 4 + a 5 ∧ 0 < a 0 + a 1 + a 4 + a 5 ∧ 0 < a 0 + a 2 + a 3 + a 5 ∧ 0 < a 1 + a 2 + a 3 + a 4 ∧ 0 < a 0 + a 1 + a 2
    obtain ⟨_,_,_,_,_,_,_⟩:=w
    --> w : ∀ (y : Y), y ≠ 0 → 0 < qq a y;  left✝⁵ : 0 < a 0 + a 3 + a 4;  left✝⁴ : 0 < a 1 + a 3 + a 5
    --> left✝³ : 0 < a 2 + a 4 + a 5;  left✝² : 0 < a 0 + a 1 + a 4 + a 5;  left✝¹ : 0 < a 0 + a 2 + a 3 + a 5
    --> left✝ : 0 < a 1 + a 2 + a 3 + a 4;  right✝ : 0 < a 0 + a 1 + a 2
    interval_cases p <;> interval_cases q <;> simp [de,Numerics.ne] <;> linarith
  generalize kk p q (a 0) (a 1) (a 2) (a 3) (a 4) (a 5)=K at *
  --> K : ℝ;  e : K ^ 2 = dd a p * dd a q - DD a * de a p q
  --> ⊢ Has (fun y => co p y * co q y * GG a y) (CC / √(DD a) * jz (DD a) (de a p q) K)
  have S:=sq_sqrt A.le
  --> S : √(DD a) ^ 2 = DD a
  refine coul (com p) (fun y=>by unfold co;positivity) (fun a h=>J0 h k) h m ?_ (mul_ne_zero (by positivity) ?_)
  swap
  --> ⊢ jz (DD a) (de a p q) K ≠ 0
  · by_cases z:K=0 <;> simp [jz,jj,z,(sqrt_pos.2 (mul_pos A P)).ne']
  --> ⊢ ∫ (t : ℝ) in Ioi 0, CC / (DD (a + t ^ 2 • un q) * √(dd (a + t ^ 2 • un q) p)) = CC / √(DD a) * jz (DD a) (de a p q) K
  simp only [Du _ _ m,du _ _ k m]
  --> ⊢ ∫ (t : ℝ) in Ioi 0, CC / ((DD a + t ^ 2 * dd a q) * √(dd a p + t ^ 2 * de a p q)) = …
  by_cases z:K=0
  --> z : K = 0
  · refine (subst B P (fun x=>hasDerivAt_mul_const (CC/DD a)) (fun t=>by positivity) fun t=>?_).trans ?_
    --> t : ℝ  ⊢ CC / DD a * (dd a p / √(dd a p + t ^ 2 * de a p q) ^ 3) = …
    · field_simp;rw [sq_sqrt (by positivity)];subst z;/-> e : 0 ^ 2 = dd a p * dd a q - DD a * de a p q  ⊢ dd a p * (DD a + t ^ 2 * dd a q) = DD a * (dd a p + t ^ 2 * de a p q) -/ linear_combination -t^2*e
    --> ⊢ 1 / √(de a p q) * (CC / DD a) - 0 * (CC / DD a) = CC / √(DD a) * jz (DD a) (de a p q) K
    · simp [jz,z,sqrt_mul A.le];field_simp;/-> ⊢ √(DD a) ^ 2 = DD a -/ linarith
  --> z : ¬K = 0
  · refine (subst B P (fun x=>((hasDerivAt_mul_const (K/√(DD a))).arctan).const_mul (CC/√(DD a)/K)) (fun t=>by positivity) fun t=>?_).trans ?_
    --> t : ℝ
    --> ⊢ CC / √(DD a) / K * (1 / (1 + (t / √(dd a p + t ^ 2 * de a p q) * (K / √(DD a))) ^ 2) * (K / √(DD a))) * (dd a p / √(dd a p + t ^ 2 * de a p q) ^ 3) = …
    · field_simp;rw [S,sq_sqrt (by positivity),e];/-> ⊢ dd a p * (DD a + t ^ 2 * dd a q) = DD a * (dd a p + t ^ 2 * de a p q) + (dd a p * dd a q - DD a * de a p q) * t ^ 2 -/ ring
    --> ⊢ CC / √(DD a) / K * arctan (1 / √(de a p q) * (K / √(DD a))) - CC / √(DD a) / K * arctan (0 * (K / √(DD a))) = …
    · simp [jz,jj,z,sqrt_mul A.le];/-> ⊢ CC / √(DD a) / K * arctan ((√(de a p q))⁻¹ * (K / √(DD a))) = CC / √(DD a) * (arctan (K / (√(DD a) * √(de a p q))) / K) -/ ring_nf
lemma tri (n:ℕ) (c:Wt) (F:ℕ→ℕ→ℝ) (h:∀i<n,∀j<n,F i j=F j i):∑i∈.range n,∑j∈.range n,c i*(c j*F i j)=∑i∈.range n,c i*(c i*F i i+2*∑j∈.range i,c j*F i j):=by
  induction n with
  |zero=>simp
  |succ n ih=>
    --> ih : (∀ i < n, ∀ j < n, F i j = F j i) → ∑ i ∈ Finset.range n, ∑ j ∈ Finset.range n, c i * (c j * F i j) = ∑ i ∈ Finset.range n, c i * (c i * F i i + 2 * ∑ j ∈ Finset.range i, c j * F i j)
    --> h : ∀ i < n + 1, ∀ j < n + 1, F i j = F j i
    --> ⊢ ∑ i ∈ Finset.range (n + 1), ∑ j ∈ Finset.range (n + 1), c i * (c j * F i j) = ∑ i ∈ Finset.range (n + 1), …
    simp only [Finset.sum_range_succ,Finset.sum_add_distrib]
    --> ⊢ ∑ x ∈ Finset.range n, ∑ j ∈ Finset.range n, c x * (c j * F x j) + ∑ j ∈ Finset.range n, c n * (c j * F n j) + (∑ x ∈ Finset.range n, c x * (c n * F x n) + c n * (c n * F n n)) = ∑ i ∈ Finset.range n, … + c n * (c n * F n n + 2 * ∑ j ∈ Finset.range n, c j * F n j)
    rw [ih fun i _ j _=>h i (by omega) j (by omega),Finset.sum_congr rfl (f:=fun i=>c i*(c n*F i n)) (g:=fun i=>c n*(c i*F n i)) fun i k=>by rw [h i (by simp at k;omega) n (by omega)];/-> i : ℕ;  k : i ∈ Finset.range n  ⊢ c i * (c n * F n i) = c n * (c i * F n i) -/ ring]
    --> ⊢ … + ∑ j ∈ Finset.range n, c n * (c j * F n j) + (∑ i ∈ Finset.range n, c n * (c i * F n i) + c n * (c n * F n n)) = ∑ i ∈ Finset.range n, c i * (c i * F i i + 2 * ∑ j ∈ Finset.range i, c j * F i j) + …
    simp only [←Finset.mul_sum];/-> ⊢ … + c n * ∑ i ∈ Finset.range n, c i * F n i + (c n * ∑ i ∈ Finset.range n, c i * F n i + c n * (c n * F n n)) = … + c n * (c n * F n n + 2 * ∑ i ∈ Finset.range n, c i * F n i) -/ ring
def VV (y:Y):=∑p∈R6,ch p*co p y
@[fun_prop] lemma Vm:Measurable VV:=by unfold VV;/-> ⊢ Measurable fun y => ∑ p ∈ R6, ch p * co p y -/ fun_prop
def zz (a:Wt):=(∑p∈R6,ch p*(ch p*(π/2/dd a p)+2*∑q∈.range p,ch q*jz (DD a) (de a p q) (kk p q (a 0) (a 1) (a 2) (a 3) (a 4) (a 5))))/√(DD a)
lemma V2 {a} (h:PD a):Has (fun y=>VV y^2*GG a y) (CC*zz a):=
  (hsum fun p k=>(((J2 h k).m (ch p)).add ((hsum fun q l=>(J3 h k l).m (ch q)).m 2)).m (ch p)).c (fun y=>by simp only [VV,Finset.sum_range_succ,Finset.sum_range_zero];ring) (by simp only [zz,Finset.sum_range_succ,Finset.sum_range_zero];ring)
def HG (a:Wt) (y:Y):=(be a 6-qq (be a) y+VV y)*GG a y
def fH (a b:Wt):=(b 6-3/2*(dot (dd a) b/DD a))/(DD a*√(DD a))+(∑p∈R6,ch p/√(dd a p))/DD a
def fM (a b c:Wt):=
  let u:=dot (dd a) b/DD a;let v:=dot (dd a) c/DD a
  ((b 6-3/2*u)*(c 6-3/2*v)+3/2*(u*v-dot (fun p=>dot (de a p) c) b/DD a))/(DD a*√(DD a))+(∑p∈R6,ch p/√(dd a p)*(b 6+c 6-u-v-dot (de a p) (b+c)/(2*dd a p)))/DD a+zz a
lemma mS {a b} (h:PD a) (k:PD b):Has (fun y=>GG a y*GG b y) (CC*(1/(DD (a+b)*√(DD (a+b))))):=(I0 (pda h k)).c (Ga a b) (by ring)
lemma mH {a b} (h:PD a) (k:PD b):Has (fun y=>HG a y*GG b y) (CC*fH (a+b) (be a)):=
  have P:=pda h k
  ((((I0 P).m (be a 6)).add ((I1 P (be a)).m (-1))).add (hsum fun p k=>(J0 P k).m (ch p))).c (fun y=>by simp only [HG,VV,s6,Ga];ring) (by simp only [fH,s6];ring)
lemma mM {a b} (h:PD a) (k:PD b):Has (fun y=>HG a y*HG b y) (CC*fM (a+b) (be a) (be b)):=
  have P:=pda h k
  have d (a b c):dot a (b+c)=dot a b+dot a c:=by simp [dot,mul_add,Finset.sum_add_distrib]
  (((((((I0 P).m (be a 6*be b 6)).add ((I1 P (be a)).m (-be b 6))).add ((I1 P (be b)).m (-be a 6))).add (I2 P (be a) (be b))).add (V2 P)).add (hsum fun p k=>(((J0 P k).m (be a 6+be b 6)).add ((J1 P k (be a+be b)).m (-1))).m (ch p))).c (fun y=>by simp only [HG,VV,s6,Ga,qa];ring) (by simp only [fM,s6,d];ring)
section
variable {X Z:Type} [MeasureSpace X] [MeasureSpace Z]
abbrev LL (f:X→ℝ):=MemLp f 2 volume
def ip (f g:X→ℝ):=∫x,f x*g x
lemma ipc (f g:X→ℝ):ip f g=ip g f:=by simp only [ip,mul_comm]
lemma im2 {f g:X→ℝ} (a:LL f) (b:LL g):Integrable fun x=>f x*g x:=a.integrable_mul b
lemma ipl {f g h:X→ℝ} (a:LL f) (b:LL g) (c:LL h) (t:ℝ):ip (fun x=>f x+t*g x) h=ip f h+t*ip g h:=by
  simp only [ip,add_mul,mul_assoc];/-> ⊢ ∫ (x : X), f x * h x + t * (g x * h x) = (∫ (x : X), f x * h x) + t * ∫ (x : X), g x * h x -/ rw [integral_add (im2 a c) ((im2 b c).const_mul t),integral_const_mul]
lemma lla {f g:X→ℝ} (a:LL f) (b:LL g) (t:ℝ):LL fun x=>f x+t*g x:=a.add (b.const_mul t)
lemma ipx {f g h k:X→ℝ} (a:LL f) (b:LL g) (c:LL h) (d:LL k) (t:ℝ):ip (fun x=>f x+t*g x) (fun x=>h x+t*k x)=ip f h+t*(ip f k+ip g h)+t^2*ip g k:=by
  rw [ipl a b (lla c d t),ipc f,ipc g,ipl c d a,ipl c d b,ipc h,ipc h,ipc k,ipc k];/-> ⊢ ip f h + t * ip f k + t * (ip g h + t * ip g k) = ip f h + t * (ip f k + ip g h) + t ^ 2 * ip g k -/ ring
lemma ipp (f:X→ℝ):0≤ ip f f:=integral_nonneg fun _=>mul_self_nonneg _
lemma llo {f:X→ℝ} (m:Measurable f) (h:Integrable fun x=>f x*f x):LL f:=(memLp_two_iff_integrable_sq m.aestronglyMeasurable).2 (by simpa only [sq] using h)
variable [SigmaFinite (volume:Measure X)] [SigmaFinite (volume:Measure Z)]
lemma llt {f:X→ℝ} {g:Z→ℝ} (a:LL f) (b:LL g):LL fun p:X×Z=>f p.1*g p.2:=(memLp_two_iff_integrable_sq (a.1.comp_fst.mul b.1.comp_snd)).2 (by simpa [mul_pow] using a.integrable_sq.mul_prod b.integrable_sq)
lemma ipt (f h:X→ℝ) (g k:Z→ℝ):ip (fun p:X×Z=>f p.1*g p.2) (fun p=>h p.1*k p.2)=ip f h*ip g k:=by
  unfold ip;rw [←integral_prod_mul];congr 1;ext p;/-> p : X × Z  ⊢ (fun p => f p.1 * g p.2) p * (fun p => h p.1 * k p.2) p = f p.1 * h p.1 * (g p.2 * k p.2) -/ ring
lemma fu {f:X×Z→ℝ} (h:Integrable f):∫p,f p=∫x,∫z,f (x,z):=integral_prod f h
lemma fu' {f:X×Z→ℝ} (h:Integrable f):∫p,f p=∫z,∫x,f (x,z):=integral_prod_symm f h
end
section
variable {X Z:Type} [NormedAddCommGroup X] [NormedAddCommGroup Z]
lemma cs1 {f:X×Z→ℝ} (c:HasCompactSupport f) (z):HasCompactSupport fun x=>f (x,z):=.intro (c.image continuous_fst) fun x h=>image_eq_zero_of_notMem_tsupport (f:=f) fun k=>h ⟨_,k,rfl⟩
lemma cs2 {f:X×Z→ℝ} (c:HasCompactSupport f) (x):HasCompactSupport fun z=>f (x,z):=.intro (c.image continuous_snd) fun x h=>image_eq_zero_of_notMem_tsupport (f:=f) fun k=>h ⟨_,k,rfl⟩
variable [MeasureSpace X] [MeasureSpace Z] [SigmaFinite (volume:Measure X)] [SigmaFinite (volume:Measure Z)]
lemma bes {f g:X→ℝ} (a:LL f) (b:LL g) (n:ip g g=1):ip f g^2≤ ip f f:=by
  have:=ipp fun x=>f x+(-ip f g)*g x
  --> this : 0 ≤ ip (fun x => f x + -ip f g * g x) fun x => f x + -ip f g * g x
  rw [ipx a b a b,n,ipc g f] at this;/-> this : 0 ≤ ip f f + -ip f g * (ip f g + ip f g) + (-ip f g) ^ 2 * 1 -/ linarith
lemma llp {f:X×Z→ℝ} {h:Z→ℝ} (a:LL f) (b:LL h) (n:ip h h=1):LL fun x=>∫z,f (x,z)*h z:=by
  have m:AEStronglyMeasurable (fun x=>∫z,f (x,z)*h z) volume:=AEStronglyMeasurable.integral_prod_right' (f:=fun p=>f p*h p.2) (a.1.mul b.1.comp_snd)
  refine (memLp_two_iff_integrable_sq m).2 ((Integrable.integral_prod_left (im2 a a)).mono' (m.pow 2) ?_)
  --> ⊢ ∀ᵐ (a : X), ‖(∫ (z : Z), f (a, z) * h z) ^ 2‖ ≤ ∫ (y : Z), f (a, y) * f (a, y)
  filter_upwards [Integrable.prod_right_ae a.integrable_sq,AEStronglyMeasurable.prodMk_left a.1] with x i j
  --> x : X;  i : Integrable (fun y => f (x, y) ^ 2) volume
  --> j : AEStronglyMeasurable (fun y => f (x, y)) volume
  --> ⊢ ‖(∫ (z : Z), f (x, z) * h z) ^ 2‖ ≤ ∫ (y : Z), f (x, y) * f (x, y)
  rw [norm_of_nonneg (sq_nonneg _)];/-> ⊢ (∫ (z : Z), f (x, z) * h z) ^ 2 ≤ ∫ (y : Z), f (x, y) * f (x, y) -/ exact bes ((memLp_two_iff_integrable_sq j).2 i) b n
lemma two {f:X×Z→ℝ} {g:X→ℝ} {h:Z→ℝ} (a:LL f) (b:LL g) (c:LL h) (m:ip g g=1) (n:ip h h=1) {A B:X×Z→ℝ} (i:Integrable A) (j:Integrable B)
 (p:∀z,(∫x,f (x,z)*f (x,z))≤(∫x,A (x,z))+(∫x,f (x,z)*g x)^2)
 (q:∀x,(∫z,f (x,z)*f (x,z))≤(∫z,B (x,z))+(∫z,f (x,z)*h z)^2):(∫p,f p*f p)≤(∫p,A p+B p)+(∫p,f p*(g p.1*h p.2))^2:=by
  let u:=fun z=>∫x,f (x,z)*g x
  let v:=fun x=>∫z,f (x,z)*h z
  have U:LL u:=llp (f:=f∘Prod.swap) (a.comp_measurePreserving Measure.measurePreserving_swap) b m
  have V:LL v:=llp a c n
  have ff:=im2 a a
  --> ff : Integrable (fun x => f x * f x) volume
  have P:ip f f≤(∫p,A p)+ip u u:=by
    rw [ip,ip,fu' ff,fu' i,←integral_add i.integral_prod_right (im2 U U)]
    --> ⊢ ∫ (z : Z) (x : X), f (x, z) * f (x, z) ≤ ∫ (a : Z), (∫ (x : X), A (x, a)) + u a * u a
    exact integral_mono ff.integral_prod_right (i.integral_prod_right.add (im2 U U)) fun z=>by simpa only [sq] using p z
  have Q:ip f f≤(∫p,B p)+ip v v:=by
    rw [ip,ip,fu ff,fu j,←integral_add j.integral_prod_left (im2 V V)]
    --> ⊢ ∫ (x : X) (z : Z), f (x, z) * f (x, z) ≤ ∫ (a : X), (∫ (y : Z), B (a, y)) + v a * v a
    exact integral_mono ff.integral_prod_left (j.integral_prod_left.add (im2 V V)) fun z=>by simpa only [sq] using q z
  have e {k} (K:LL k):ip f (fun p=>g p.1*k p.2)=ip u k:=by
    rw [ip,fu' (im2 a (llt b K))];simp only [←mul_assoc,integral_mul_const];/-> ⊢ ∫ (z : Z), (∫ (a : X), f (a, z) * g a) * k z = ip u k -/ rfl
  have d {k} (K:LL k):ip f (fun p=>k p.1*h p.2)=ip v k:=by
    rw [ip,fu (im2 a (llt K c))];simp only [mul_comm (k _),←mul_assoc,integral_mul_const];/-> ⊢ ∫ (x : X), (∫ (a : Z), f (x, a) * h a) * k x = ip v k -/ rfl
  have G:=llt b U;have H:=llt V c;have K:=llt b c;have W:=lla a G (-1)
  --> G : LL fun p => g p.1 * u p.2;  H : LL fun p => v p.1 * h p.2;  K : LL fun p => g p.1 * h p.2
  --> W : LL fun x => f x + -1 * (g x.1 * u x.2)
  have t:=bes (lla W H (-1)) K (by rw [ipt,m,n,one_mul])
  --> t : (ip (fun x => f x + -1 * (g x.1 * u x.2) + -1 * (v x.1 * h x.2)) fun p => g p.1 * h p.2) ^ 2 ≤ ip (fun x => f x + -1 * (g x.1 * u x.2) + -1 * (v x.1 * h x.2)) fun x => f x + -1 * (g x.1 * u x.2) + -1 * (v x.1 * h x.2)
  rw [ipx W H W H,ipx a G a G,ipl W H K,ipl a G K,ipc (fun p:X×Z=>v p.1*h p.2) (fun p=>f p+_),ipl a G H,ipc (fun p:X×Z=>g p.1*u p.2) f] at t
  have s:ip v g=ip u h:=(d b).symm.trans (e c)
  simp only [ipt,e U,e c,d V,m,n,ipc g v,s] at t
  --> t : (ip u h + -1 * (1 * ip u h) + -1 * (ip u h * 1)) ^ 2 ≤ ip f f + -1 * (ip u u + ip u u) + (-1) ^ 2 * (1 * ip u u) + -1 * (ip v v + -1 * (ip u h * ip u h) + (ip v v + -1 * (ip u h * ip u h))) + (-1) ^ 2 * (ip v v * 1)
  rw [integral_add i j]
  --> ⊢ ∫ (p : X × Z), f p * f p ≤ ((∫ (a : X × Z), A a) + ∫ (a : X × Z), B a) + …
  change ip f f≤_+ip f (fun p=>g p.1*h p.2)^2
  --> ⊢ ip f f ≤ ((∫ (a : X × Z), A a) + ∫ (a : X × Z), B a) + (ip f fun p => g p.1 * h p.2) ^ 2
  rw [e c];/-> ⊢ ip f f ≤ ((∫ (a : X × Z), A a) + ∫ (a : X × Z), B a) + ip u h ^ 2 -/ linarith
end
section
variable {X Z:Type} [NormedAddCommGroup X] [NormedSpace ℝ X] [NormedAddCommGroup Z] [NormedSpace ℝ Z]
notation "Sm"=>ContDiff ℝ (⊤:ℕ∞)
def pd (v:X) (f:X→ℝ) (x:X):=fderiv ℝ f x v
lemma smd {f:X→ℝ} (h:Sm f) (x):HasFDerivAt f (fderiv ℝ f x) x:=(h.differentiable (by simp) x).hasFDerivAt
lemma pdc {f:X→ℝ} (h:Sm f) (v):Continuous (pd v f):=(h.continuous_fderiv (by simp)).clm_apply continuous_const
lemma pdl {f:X→ℝ} (h:Sm f) (v x):HasDerivAt (fun t:ℝ=>f (x+t•v)) (pd v f x) 0:=(smd h x).hasLineDerivAt v
lemma pde {f:X→ℝ} {g:Z→ℝ} (h:Sm f) (k:Sm g) {v x w z} (e:∀t:ℝ,f (x+t•v)=g (z+t•w)):pd v f x=pd w g z:=(pdl h v x).unique (by simpa only [e] using pdl k w z)
lemma sm1 {f:X×Z→ℝ} (h:Sm f) (z):Sm fun x=>f (x,z):=by fun_prop
lemma sm2 {f:X×Z→ℝ} (h:Sm f) (x):Sm fun z=>f (x,z):=by fun_prop
lemma pd1 {f:X×Z→ℝ} (h:Sm f) (v x z):pd v (fun x=>f (x,z)) x=pd (v,0) f (x,z):=pde (sm1 h z) h (by simp)
lemma pd2 {f:X×Z→ℝ} (h:Sm f) (v x z):pd v (fun z=>f (x,z)) z=pd (0,v) f (x,z):=pde (sm2 h x) h (by simp)
lemma pdm {f:X→ℝ} (h:Sm f) (c:ℝ) (v x):pd v (fun x=>c*f x) x=c*pd v f x:=(pdl (contDiff_const.mul h) v x).unique ((pdl h v x).const_mul c)
lemma pds {f:X→ℝ} (h:Sm f) (c:ℝ) (v x):pd v (fun x=>f (c•x)) x=c*pd v f (c•x):=by
  rw [pde (g:=f) (w:=c•v) (z:=c•x) (by fun_prop) h (fun t=>by rw [smul_add,smul_comm])];/-> ⊢ pd (c • v) f (c • x) = c * pd v f (c • x) -/ simp [pd]
lemma pdp {f g:X→ℝ} (h:Sm f) (k:Sm g) (v x):pd v (fun x=>f x*g x) x=pd v f x*g x+f x*pd v g x:=by
  simpa using (pdl (h.mul k) v x).unique ((pdl h v x).fun_mul (pdl k v x))
lemma pdad {f g:X→ℝ} (h:Sm f) (k:Sm g) (t:ℝ) (v):pd v (fun x=>f x+t*g x)=fun x=>pd v f x+t*pd v g x:=funext fun x=>(pdl (h.add (contDiff_const.mul k)) v x).unique ((pdl h v x).fun_add ((pdl k v x).const_mul t))
variable [FiniteDimensional ℝ X] [FiniteDimensional ℝ Z] [MeasureSpace X] [BorelSpace X] [(volume:Measure X).IsAddHaarMeasure] [MeasureSpace Z] [BorelSpace Z] [(volume:Measure Z).IsAddHaarMeasure]
instance hp2 : (volume:Measure (X×Z)).IsAddHaarMeasure:=Measure.prod.instIsAddHaarMeasure _ _
lemma llc {f:X→ℝ} (h:Sm f) (c:HasCompactSupport f):LL f:=h.continuous.memLp_of_hasCompactSupport c
lemma lld {f:X→ℝ} (h:Sm f) (c:HasCompactSupport f) (v):LL (pd v f):=(pdc h v).memLp_of_hasCompactSupport (c.fderiv_apply ℝ v)
lemma lip {f:X→ℝ} {g:Z→ℝ} (a:LocallyIntegrable f) (b:LocallyIntegrable g):LocallyIntegrable fun p:X×Z=>f p.1*g p.2:=by
  intro p;obtain ⟨s,h,i⟩:=a p.1;obtain ⟨t,k,j⟩:=b p.2
  --> p : X × Z;  s : Set X;  h : s ∈ 𝓝 p.1;  i : IntegrableOn f s volume;  t : Set Z;  k : t ∈ 𝓝 p.2
  --> j : IntegrableOn g t volume  ⊢ IntegrableAtFilter (fun p => f p.1 * g p.2) (𝓝 p) volume
  refine ⟨s×ˢt,prod_mem_nhds h k,?_⟩
  --> ⊢ IntegrableOn (fun p => f p.1 * g p.2) (s ×ˢ t) volume
  rw [IntegrableOn,Measure.volume_eq_prod,←Measure.prod_restrict];/-> ⊢ Integrable (fun p => f p.1 * g p.2) ((volume.restrict s).prod (volume.restrict t)) -/ exact i.mul_prod j
lemma li1 {f:X→ℝ} (a:LocallyIntegrable f):LocallyIntegrable fun p:X×Z=>f p.1:=by simpa using lip (Z:=Z) a (locallyIntegrable_const 1)
lemma li2 {f:Z→ℝ} (a:LocallyIntegrable f):LocallyIntegrable fun p:X×Z=>f p.2:=by simpa using lip (X:=X) (locallyIntegrable_const 1) a
lemma liw {f w:X→ℝ} (a:LocallyIntegrable w) (h:Sm f) (c:HasCompactSupport f):Integrable fun x=>w x*(f x*f x):=a.integrable_smul_right_of_hasCompactSupport (h.continuous.mul h.continuous) c.mul_left
def dn {I:Type} [Fintype I] (v:I→X) (w f:X→ℝ) (x:X):=∑i,4/3*pd (v i) f x^2+w x*(f x*f x)
lemma dni {I:Type} [Fintype I] (v:I→X) {f w:X→ℝ} (a:LocallyIntegrable w) (h:Sm f) (c:HasCompactSupport f):Integrable (dn v w f):=(integrable_finset_sum _ fun i _=>(lld h c _).integrable_sq.const_mul _).add (liw a h c)
def Gap {I:Type} [Fintype I] (v:I→X) (w:X→ℝ):=LocallyIntegrable w∧∃g:X→ℝ,LL g∧ip g g=1∧∀f:X→ℝ,Sm f→HasCompactSupport f→(∫x,f x*f x)≤(∫x,dn v w f x)+(∫x,f x*g x)^2
lemma Gap.p {I J:Type} [Fintype I] [Fintype J] {v:I→X} {u:J→Z} {w s} (a:Gap v w) (b:Gap u s):Gap (Sum.elim (fun i=>(v i,(0:Z))) fun j=>((0:X),u j)) fun p=>w p.1+s p.2:=by
  obtain ⟨a,g,G,m,p⟩:=a;obtain ⟨b,h,H,n,q⟩:=b
  --> a : LocallyIntegrable w volume;  g : X → ℝ;  G : LL g;  m : ip g g = 1
  --> p : ∀ (f : X → ℝ), ContDiff ℝ (↑⊤) f → HasCompactSupport f → ∫ (x : X), f x * f x ≤ (∫ (x : X), dn v w f x) + (∫ (x : X), f x * g x) ^ 2
  --> b : LocallyIntegrable s volume;  h : Z → ℝ;  H : LL h;  n : ip h h = 1
  --> q : ∀ (f : Z → ℝ), ContDiff ℝ (↑⊤) f → HasCompactSupport f → ∫ (x : Z), f x * f x ≤ (∫ (x : Z), dn u s f x) + (∫ (x : Z), f x * h x) ^ 2
  refine ⟨(li1 a).add (li2 b),_,llt G H,by rw [ipt,m,n,one_mul],fun f k c=>?_⟩
  --> f : X × Z → ℝ;  k : ContDiff ℝ (↑⊤) f;  c : HasCompactSupport f
  --> ⊢ ∫ (x : X × Z), f x * f x ≤ (∫ (x : X × Z), dn … (fun p => w p.1 + s p.2) f x) + (∫ (x : X × Z), f x * (g x.1 * h x.2)) ^ 2
  refine (two (llc k c) G H m n (dni (fun i=>(v i,(0:Z))) (li1 a) k c) (dni (fun j=>((0:X),u j)) (li2 b) k c) (fun z=>by simpa only [dn,pd1 k] using p _ (sm1 k z) (cs1 c z)) (fun z=>by simpa only [dn,pd2 k] using q _ (sm2 k z) (cs2 c z))).trans_eq ?_
  --> ⊢ (∫ (p : X × Z), dn (fun i => (v i, 0)) (fun p => w p.1) f p + dn (fun j => (0, u j)) (fun p => s p.2) f p) + (∫ (p : X × Z), f p * (g p.1 * h p.2)) ^ 2 = …
  congr 2;ext x;simp [dn];/-> x : X × Z  ⊢ ∑ x_1, 4 / 3 * pd (v x_1, 0) f x ^ 2 + w x.1 * (f x * f x) + (∑ x_1, 4 / 3 * pd (0, u x_1) f x ^ 2 + s x.2 * (f x * f x)) = ∑ x_1, 4 / 3 * pd (v x_1, 0) f x ^ 2 + ∑ x_1, 4 / 3 * pd (0, u x_1) f x ^ 2 + (w x.1 + s x.2) * (f x * f x) -/ ring
end
lemma gap1:Gap ee fun x=>4/3-8/3*‖x‖⁻¹:=by
  have l:LocallyIntegrable fun x:Space=>‖x‖⁻¹:=locallyIntegrable_of_norm_le_rpow (C:=1) (α:=1) (by simp) (by simp) (.of_forall fun x=>by simp [rpow_neg_one]) (Measurable.aestronglyMeasurable (by fun_prop))
  have w:LocallyIntegrable fun x:Space=>4/3-8/3*‖x‖⁻¹:=(locallyIntegrable_const _).sub (l.smul (8/3:ℝ))
  refine ⟨w,gs,llo gsc.measurable (.of_integral_ne_zero (by simp [gsn])),gsn,fun f h c=>?_⟩
  --> f : Space → ℝ;  h : ContDiff ℝ (↑⊤) f;  c : HasCompactSupport f
  --> ⊢ ∫ (x : Space), f x * f x ≤ (∫ (x : Space), dn ee (fun x => 4 / 3 - 8 / 3 * ‖x‖⁻¹) f x) + (∫ (x : Space), f x * gs x) ^ 2
  have i:=dni ee w h c;have j:=im2 (llc h c) (llc h c)
  --> i : Integrable (dn ee (fun x => 4 / 3 - 8 / 3 * ‖x‖⁻¹) f) volume
  --> j : Integrable (fun x => f x * f x) volume
  have e:hd f=fun x=>3/4*(dn ee (fun x=>4/3-8/3*‖x‖⁻¹) f x-f x*f x):=by ext x;simp only [hd,dn,pd,Fin.sum_univ_three];/-> x : Space  ⊢ (fderiv ℝ f x) (ee 0) ^ 2 + (fderiv ℝ f x) (ee 1) ^ 2 + (fderiv ℝ f x) (ee 2) ^ 2 + (1 / 4 - 2 / ‖x‖) * f x ^ 2 = 3 / 4 * (4 / 3 * (fderiv ℝ f x) (ee 0) ^ 2 + 4 / 3 * (fderiv ℝ f x) (ee 1) ^ 2 + 4 / 3 * (fderiv ℝ f x) (ee 2) ^ 2 + (4 / 3 - 8 / 3 * ‖x‖⁻¹) * (f x * f x) - f x * f x) -/ ring
  have:=hyd h c (e ▸ (i.sub j).const_mul _)
  --> this : 0 ≤ (∫ (x : Space), hd f x) + 3 / 4 * (∫ (x : Space), f x * gs x) ^ 2
  rw [e,integral_const_mul,integral_sub i j] at this;/-> this : 0 ≤ 3 / 4 * ((∫ (a : Space), dn ee (fun x => 4 / 3 - 8 / 3 * ‖x‖⁻¹) f a) - ∫ (a : Space), f a * f a) + … -/ linarith
open Numerics
def dir (j:Fin 4×Fin 3):Y:=![(ee j.2,0),(0,ee j.2,0),(0,0,ee j.2),(ee j.2,ee j.2,ee j.2)] j.1
def cf (j:Fin 4×Fin 3):ℝ:=![1,1,1,9661/364340] j.1
def UU (y:Y):=VV y+9/4
lemma Ve (y):VV y=-2/‖y.1‖-2/‖y.2.1‖-2/‖y.2.2‖+(1/‖y.1-y.2.1‖+1/‖y.1-y.2.2‖+1/‖y.2.1-y.2.2‖)/5:=by
  have e (c r:ℝ):c*(2/√π)*(√π/r/2)=c/r:=by field_simp
  simp only [VV,ch,co,e,s6,el];norm_num;/-> ⊢ -2 / ‖y.1‖ + -2 / ‖y.2.1‖ + -2 / ‖y.2.2‖ + 1 / 5 / ‖y.1 - y.2.1‖ + 1 / 5 / ‖y.1 - y.2.2‖ + 1 / 5 / ‖y.2.1 - y.2.2‖ = … + (‖y.1 - y.2.1‖⁻¹ + ‖y.1 - y.2.2‖⁻¹ + ‖y.2.1 - y.2.2‖⁻¹) / 5 -/ ring
structure Nice (f:Y→ℝ):Prop where
  s:Sm f
  l:LL f
  d:∀v,LL (pd v f)
  u:LL fun y=>UU y*f y
def BB (f g:Y→ℝ):=∑j,cf j*ip (pd (dir j) f) (pd (dir j) g)+ip (fun y=>UU y*f y) g
lemma Bc (f g):BB f g=BB g f:=by simp only [BB,ipc (pd _ f)];/-> ⊢ ∑ x, cf x * ip (pd (dir x) g) (pd (dir x) f) + ip (fun y => UU y * f y) g = ∑ j, cf j * ip (pd (dir j) g) (pd (dir j) f) + ip (fun y => UU y * g y) f -/ simp only [ip,mul_right_comm]
lemma ux (f g:Y→ℝ) (t:ℝ) (y):UU y*(f y+t*g y)=UU y*f y+t*(UU y*g y):=by ring
lemma Nice.a {f g} (a:Nice f) (b:Nice g) (t:ℝ):Nice fun y=>f y+t*g y:=⟨a.s.add (contDiff_const.mul b.s),lla a.l b.l t,fun v=>by rw [pdad a.s b.s];exact lla (a.d v) (b.d v) t,by simp only [ux];/-> ⊢ LL fun y => UU y * f y + t * (UU y * g y) -/ exact lla a.u b.u t⟩
lemma Bl {f g h} (a:Nice f) (b:Nice g) (c:Nice h) (t:ℝ):BB (fun y=>f y+t*g y) h=BB f h+t*BB g h:=by
  simp only [BB,pdad a.s b.s,ux,ipl a.u b.u c.l,ipl (a.d _) (b.d _) (c.d _)]
  --> ⊢ ∑ x, cf x * (ip (pd (dir x) f) (pd (dir x) h) + t * ip (pd (dir x) g) (pd (dir x) h)) + (ip (fun y => UU y * f y) h + t * ip (fun y => UU y * g y) h) = ∑ j, cf j * ip (pd (dir j) f) (pd (dir j) h) + ip (fun y => UU y * f y) h + t * (∑ j, cf j * ip (pd (dir j) g) (pd (dir j) h) + ip (fun y => UU y * g y) h)
  simp only [mul_add,Finset.sum_add_distrib,mul_left_comm _ t,←Finset.mul_sum];/-> ⊢ ∑ x, cf x * ip (pd (dir x) f) (pd (dir x) h) + t * ∑ i, cf i * ip (pd (dir i) g) (pd (dir i) h) + … = … + (t * … + t * ip (fun y => UU y * g y) h) -/ ring
lemma Gl {a} (h:PD a):LL (GG a):=llo (by fun_prop) (mS h h).1
lemma Gu {a} (h:PD a):LL fun y=>UU y*GG a y:=by
  simp only [UU,add_mul]
  --> ⊢ LL fun y => VV y * GG a y + 9 / 4 * GG a y
  exact lla (llo (by fun_prop) ((V2 (pda h h)).c (fun y=>by rw [Ga];ring) rfl).1) (Gl h) _
lemma p1:PD fun _=>1:=by norm_num [PD,dd,DD,nd,nD]
lemma Ul:LocallyIntegrable UU:=by
  rw [locallyIntegrable_iff];intro K k
  --> K : Set Y;  k : IsCompact K  ⊢ IntegrableOn UU K volume
  have:=(((Gu p1).locallyIntegrable (by simp)).integrableOn_isCompact k).mul_continuousOn (qc fun _=>1).rexp.continuousOn k
  --> this : IntegrableOn (fun x => UU x * GG (fun x => 1) x * rexp (qq (fun x => 1) x)) K volume
  simpa [GG,mul_assoc,←exp_add] using this
lemma nic {f:Y→ℝ} (h:Sm f) (c:HasCompactSupport f):Nice f:=by
  refine ⟨h,llc h c,lld h c,?_⟩
  --> ⊢ LL fun y => UU y * f y
  have t:MemLp (fun y=>exp (qq (fun _=>1) y)*f y) ⊤ volume:=((qc _).rexp.mul h.continuous).memLp_of_hasCompactSupport c.mul_left
  --> t : MemLp (fun y => rexp (qq (fun x => 1) y) * f y) ⊤ volume
  have:=t.mul' (r:=2) (Gu p1)
  --> this : MemLp (fun x => UU x * GG (fun x => 1) x * (rexp (qq (fun x => 1) x) * f x)) 2 volume
  refine this.ae_eq (.of_forall fun y=>?_);simp only [GG,exp_neg];/-> y : Y  ⊢ UU y * (rexp (qq (fun x => 1) y))⁻¹ * (rexp (qq (fun x => 1) y) * f y) = UU y * f y -/ field_simp
def bi (a:Wt) (v y:Y):ℝ:=∑p∈R6,-2*a p*inner ℝ (el p v) (el p y)
lemma bis (a v):Sm (bi a v):=ContDiff.sum fun p _=>contDiff_const.mul (contDiff_const.inner ℝ (eld p))
lemma ela (p y v) (t:ℝ):el p (y+t•v)=el p y+t•el p v:=by unfold el;split <;> simp <;> module
lemma pG (a v):pd v (GG a)=fun y=>bi a v y*GG a y:=by
  ext y;refine (pdl (Gd a) v y).unique ?_
  --> y : Y  ⊢ HasDerivAt (fun t => GG a (y + t • v)) (bi a v y * GG a y) 0
  have e (t:ℝ):-qq a (y+t•v)=-qq a y+t*bi a v y+t^2*(-qq a v)+t^3*0:=by
    simp only [qq,bi,ela,norm_add_sq_real,norm_smul,mul_pow,norm_eq_abs,sq_abs,real_inner_smul_right,s6,real_inner_comm (el _ y)];ring
  simp only [GG,e];/-> ⊢ HasDerivAt (fun t => rexp (-qq a y + t * bi a v y + t ^ 2 * -qq a v + t ^ 3 * 0)) (bi a v y * rexp (-qq a y)) 0 -/ exact dc (cub _ _ _ _).exp (by simp [mul_comm])
lemma pb (a v y):pd v (bi a v) y=bi a v v:=by
  refine (pdl (bis a v) v y).unique ?_
  --> ⊢ HasDerivAt (fun t => bi a v (y + t • v)) (bi a v v) 0
  have e (t:ℝ):bi a v (y+t•v)=bi a v y+t*bi a v v:=by simp only [bi,ela,inner_add_right,real_inner_smul_right,s6];ring
  simp only [e];/-> ⊢ HasDerivAt (fun t => bi a v y + t * bi a v v) (bi a v v) 0 -/ exact (hasDerivAt_mul_const _).const_add _
lemma Gb {a} (h:PD a) (v):LL fun y=>bi a v y^2*GG a y:=by
  let b:Wt:=fun p=>24*a p^2*‖el p v‖^2
  have l:LL fun y=>qq b y*GG a y:=llo (by fun_prop) ((I2 (pda h h) b b).c (fun y=>by rw [Ga];ring) rfl).1
  refine l.mono' (((bis a v).continuous.pow 2).mul (Gc a)).aestronglyMeasurable (.of_forall fun y=>?_)
  --> y : Y  ⊢ ‖bi a v y ^ 2 * GG a y‖ ≤ qq b y * GG a y
  have g:0<GG a y:=exp_pos _
  rw [norm_of_nonneg (by positivity)]
  --> ⊢ bi a v y ^ 2 * GG a y ≤ qq b y * GG a y
  refine mul_le_mul_of_nonneg_right (le_trans sq_sum_le_card_mul_sum_sq ?_) g.le
  --> ⊢ ↑R6.card * ∑ i ∈ R6, (-2 * a i * inner ℝ (el i v) (el i y)) ^ 2 ≤ qq b y
  rw [Finset.mul_sum];refine Finset.sum_le_sum fun p _=>?_
  --> p : ℕ;  x✝ : p ∈ R6  ⊢ ↑R6.card * (-2 * a p * inner ℝ (el p v) (el p y)) ^ 2 ≤ b p * ‖el p y‖ ^ 2
  have:=real_inner_mul_inner_self_le (el p v) (el p y)
  --> this : inner ℝ (el p v) (el p y) * inner ℝ (el p v) (el p y) ≤ inner ℝ (el p v) (el p v) * inner ℝ (el p y) (el p y)
  simp only [real_inner_self_eq_norm_sq,b,Finset.card_range,Nat.cast_ofNat] at this ⊢
  --> this : inner ℝ (el p v) (el p y) * inner ℝ (el p v) (el p y) ≤ ‖el p v‖ ^ 2 * ‖el p y‖ ^ 2
  --> ⊢ 6 * (-2 * a p * inner ℝ (el p v) (el p y)) ^ 2 ≤ 24 * a p ^ 2 * ‖el p v‖ ^ 2 * ‖el p y‖ ^ 2
  linear_combination 24*a p^2*this
lemma Gn {a} (h:PD a):Nice (GG a):=⟨Gd a,Gl h,fun v=>llo (pdc (Gd a) v).measurable ((im2 (Gb h v) (Gl h)).congr (.of_forall fun y=>by simp only [pG];ring)),Gu h⟩
def Op (f h:Y→ℝ):=Nice f∧LL h∧∀g,Nice g→BB f g=ip h g
lemma Go {a} (h:PD a):Op (GG a) (HG a):=by
  refine ⟨Gn h,llo (by unfold HG;fun_prop) (mM h h).1,fun g n=>?_⟩
  --> g : Y → ℝ;  n : Nice g  ⊢ BB (GG a) g = ip (HG a) g
  have e (v):pd v (pd v (GG a))=fun y=>bi a v y^2*GG a y+bi a v v*GG a y:=by ext y;rw [pG,pdp (bis a v) (Gd a),pb,pG];/-> y : Y  ⊢ bi a v v * GG a y + bi a v y * (fun y => bi a v y * GG a y) y = bi a v y ^ 2 * GG a y + bi a v v * GG a y -/ ring
  have l (v):LL (pd v (pd v (GG a))):=by rw [e];/-> ⊢ LL fun y => bi a v y ^ 2 * GG a y + bi a v v * GG a y -/ exact lla (Gb h v) (Gl h) _
  have p (v):ip (pd v (GG a)) (pd v g)=-∫y,pd v (pd v (GG a)) y*g y:=by
    have s:Sm (pd v (GG a)):=by rw [pG];/-> ⊢ ContDiff ℝ ↑⊤ fun y => bi a v y * GG a y -/ exact (bis a v).mul (Gd a)
    exact integral_mul_fderiv_eq_neg_fderiv_mul_of_integrable (im2 (l v) n.l) (im2 ((Gn h).d v) (n.d v)) (im2 ((Gn h).d v) n.l) (fun x _=>(smd s x).differentiableAt) (fun x _=>(smd n.s x).differentiableAt)
  have i:=fun j (_:j∈Finset.univ)=>(im2 (l (dir j)) n.l).const_mul (-cf j)
  --> i : ∀ j ∈ Finset.univ, Integrable (fun x => -cf j * (pd (dir j) (pd (dir j) (GG a)) x * g x)) volume
  simp only [BB,p,←neg_mul_comm,←integral_const_mul]
  --> ⊢ (∑ x, ∫ (a_1 : Y), -cf x * (pd (dir x) (pd (dir x) (GG a)) a_1 * g a_1)) + ip (fun y => UU y * GG a y) g = ip (HG a) g
  rw [←integral_finset_sum _ i,ip,←integral_add (integrable_finset_sum _ i) (im2 (Gu h) n.l),ip]
  --> ⊢ ∫ (a_1 : Y), ∑ i, -cf i * (pd (dir i) (pd (dir i) (GG a)) a_1 * g a_1) + UU a_1 * GG a a_1 * g a_1 = ∫ (x : Y), HG a x * g x
  congr 1;ext y
  --> y : Y  ⊢ ∑ i, -cf i * (pd (dir i) (pd (dir i) (GG a)) y * g y) + UU y * GG a y * g y = HG a y * g y
  simp only [e,HG,UU,qq,bi,s6,el,←real_inner_self_eq_norm_sq,PiLp.inner_apply,Fintype.sum_prod_type,Fin.sum_univ_three,Fin.sum_univ_four]
  simp [dir,cf,ee,be,nb];ring
lemma Os {f h:ℕ→Y→ℝ} (c:Wt) (n) (H:∀i<n,Op (f i) (h i)):Op (fun y=>∑i∈.range n,c i*f i y) (fun y=>∑i∈.range n,c i*h i y):=by
  induction n with
  |zero=>exact ⟨nic (f:=fun _=>0) contDiff_const HasCompactSupport.zero,by simp [LL],by simp [BB,ip,pd]⟩
  |succ n ih=>
    --> ih : (∀ i < n, Op (f i) (h i)) → Op (fun y => ∑ i ∈ Finset.range n, c i * f i y) fun y => ∑ i ∈ Finset.range n, c i * h i y
    --> H : ∀ i < n + 1, Op (f i) (h i)
    --> ⊢ Op (fun y => ∑ i ∈ Finset.range (n + 1), c i * f i y) fun y => ∑ i ∈ Finset.range (n + 1), c i * h i y
    obtain ⟨a,b,e⟩:=ih fun i _=>H i (by omega)
    --> a : Nice fun y => ∑ i ∈ Finset.range n, c i * f i y
    --> b : LL fun y => ∑ i ∈ Finset.range n, c i * h i y
    --> e : ∀ (g : Y → ℝ), Nice g → BB (fun y => ∑ i ∈ Finset.range n, c i * f i y) g = ip (fun y => ∑ i ∈ Finset.range n, c i * h i y) g
    obtain ⟨p,q,r⟩:=H n (by omega)
    --> p : Nice (f n);  q : LL (h n);  r : ∀ (g : Y → ℝ), Nice g → BB (f n) g = ip (h n) g
    simp only [Finset.sum_range_succ]
    --> ⊢ Op (fun y => ∑ i ∈ Finset.range n, c i * f i y + c n * f n y) fun y => ∑ i ∈ Finset.range n, c i * h i y + c n * h n y
    exact ⟨a.a p _,lla b q _,fun g k=>by rw [Bl a p k,ipl b q k.l,e g k,r g k]⟩
def Cv (F:ℕ→Y→ℝ) (f:Y→ℝ):=(∀n,LL (F n))∧(∃b,LL b∧∀n y,‖F n y‖≤b y)∧∀y,Tendsto (F · y) atTop (𝓝 (f y))
lemma Cv.i {F G f g} (a:Cv F f) (b:Cv G g):Tendsto (fun n=>ip (F n) (G n)) atTop (𝓝 (ip f g)):=by
  obtain ⟨a,⟨u,U,p⟩,s⟩:=a;obtain ⟨b,⟨v,V,q⟩,t⟩:=b
  --> a : ∀ (n : ℕ), LL (F n);  s : ∀ (y : Y), Tendsto (fun x => F x y) atTop (𝓝 (f y));  u : Y → ℝ
  --> U : LL u;  p : ∀ (n : ℕ) (y : Y), ‖F n y‖ ≤ u y;  b : ∀ (n : ℕ), LL (G n)
  --> t : ∀ (y : Y), Tendsto (fun x => G x y) atTop (𝓝 (g y));  v : Y → ℝ;  V : LL v
  --> q : ∀ (n : ℕ) (y : Y), ‖G n y‖ ≤ v y
  exact tendsto_integral_of_dominated_convergence _ (fun n=>(im2 (a n) (b n)).1) (im2 U V) (fun n=>.of_forall fun y=>norm_mul_le_of_le (p n y) (q n y)) (.of_forall fun y=>(s y).mul (t y))
def pr (s:ℕ) (y:Y):Y:=match s with |0=>y|1=>(y.1,y.2.2,y.2.1)|2=>(y.2.1,y.1,y.2.2)|3=>(y.2.2,y.1,y.2.1)|4=>(y.2.1,y.2.2,y.1)|_=>(y.2.2,y.2.1,y.1)
def Symm3 (f:Y→ℝ):=∀s<6,∀y,f (pr s y)=f y
lemma cut {g:Y→ℝ} (G:LL g) (e:ℝ) {f} (h:Nice f) (H:∀u:Y→ℝ,Sm u→HasCompactSupport u→(Symm3 f→Symm3 u)→e*ip u u≤BB u u+ip u g^2):e*ip f f≤BB f f+ip f g^2:=by
  obtain ⟨b,s,c,o,sy⟩:∃b:Y→ℝ,Sm b∧HasCompactSupport b∧b 0=1∧Symm3 b:=by
    let b:ContDiffBump (0:Space):=default
    have s:Sm b:=b.contDiff
    have c:IsCompact (tsupport b):=b.hasCompactSupport
    have o:b 0=1:=b.one_of_mem_closedBall (by simpa using b.rIn_pos.le)
    refine ⟨fun y=>b y.1*b y.2.1*b y.2.2,by fun_prop,.intro (c.prod (c.prod c)) fun y h=>?_,by simp [o],fun s h y=>by interval_cases s <;> simp only [pr] <;> ring⟩
    --> y : Y;  h : y ∉ tsupport ↑b ×ˢ tsupport ↑b ×ˢ tsupport ↑b  ⊢ ↑b y.1 * ↑b y.2.1 * ↑b y.2.2 = 0
    by_contra z;simp only [mul_eq_zero,not_or] at z
    --> z : (¬↑b y.1 = 0 ∧ ¬↑b y.2.1 = 0) ∧ ¬↑b y.2.2 = 0  ⊢ False
    exact h ⟨subset_tsupport _ z.1.1,subset_tsupport _ z.1.2,subset_tsupport _ z.2⟩
  obtain ⟨t,_,T,L⟩:=exists_seq_strictAnti_tendsto' (zero_lt_one' ℝ)
  --> t : ℕ → ℝ;  left✝ : StrictAnti t;  T : ∀ (n : ℕ), t n ∈ Ioo 0 1;  L : Tendsto t atTop (𝓝 0)
  let F:=fun n y=>b (t n•y)*f y
  have s' (n):Sm fun y=>b (t n•y):=by fun_prop
  have C (n):HasCompactSupport (F n):=(c.comp_smul (T n).1.ne').mul_right
  have N (n):Nice (F n):=nic ((s' n).mul h.s) (C n)
  obtain ⟨K,k⟩:=c.exists_bound_of_continuous s.continuous
  --> K : ℝ;  k : ∀ (x : Y), ‖b x‖ ≤ K
  have l {b:Y→ℝ} (c:Continuous b) (y:Y):Tendsto (fun n=>b (t n•y)) atTop (𝓝 (b 0)):=(c.tendsto 0).comp (by simpa using L.smul_const y)
  have m {u:Y→ℝ} (U:LL u) (w:∀n,LL fun y=>b (t n•y)*u y):Cv (fun n y=>b (t n•y)*u y) u:=⟨w,⟨_,U.norm.const_mul K,fun n y=>norm_mul_le_of_le (k _) le_rfl⟩,fun y=>by simpa [o] using (l s.continuous y).mul_const (u y)⟩
  have A:Cv F f:=m h.l fun n=>(N n).l
  have B:Cv (fun n y=>UU y*F n y) fun y=>UU y*f y:=by
    have w:=fun n=>(N n).u
    --> w : ∀ (n : ℕ), LL fun y => UU y * F n y
    simp only [F,mul_left_comm (UU _)] at w ⊢;/-> w : ∀ (n : ℕ), LL fun y => b (t n • y) * (UU y * f y)  ⊢ Cv (fun n y => b (t n • y) * (UU y * f y)) fun y => UU y * f y -/ exact m h.u w
  have D (v):Cv (fun n=>pd v (F n)) (pd v f):=by
    obtain ⟨J,j⟩:=HasCompactSupport.exists_bound_of_continuous (f:=pd v b) (c.fderiv_apply ℝ v) (pdc s v)
    --> J : ℝ;  j : ∀ (x : Y), ‖pd v b x‖ ≤ J
    refine ⟨fun n=>(N n).d v,⟨_,lla (h.l.norm.const_mul (1*J)) (h.d v).norm K,fun n y=>?_⟩,fun y=>?_⟩ <;> simp only [F,pdp (s' _) h.s,pds s]
    --> n : ℕ;  y : Y
    --> ⊢ ‖t n * pd v b (t n • y) * f y + b (t n • y) * pd v f y‖ ≤ 1 * J * ‖f y‖ + K * ‖pd v f y‖
    · exact norm_add_le_of_le (norm_mul_le_of_le (norm_mul_le_of_le (by rw [norm_of_nonneg (T n).1.le];exact (T n).2.le) (j _)) le_rfl) (norm_mul_le_of_le (k _) le_rfl)
    --> y : Y
    --> ⊢ Tendsto (fun x => t x * pd v b (t x • y) * f y + b (t x • y) * pd v f y) atTop (𝓝 (pd v f y))
    · simpa [o] using ((L.mul (l (pdc s v) y)).mul_const (f y)).add ((l s.continuous y).mul_const (pd v f y))
  exact le_of_tendsto_of_tendsto' ((A.i A).const_mul e) (((tendsto_finset_sum _ fun j _=>((D (dir j)).i (D (dir j))).const_mul (cf j)).add (B.i A)).add ((A.i (G:=fun _=>g) ⟨fun _=>G,⟨_,G.norm,fun _ _=>le_rfl⟩,fun _=>tendsto_const_nhds⟩).pow 2)) fun n=>H _ (N n).s (C n) fun w s h y=>by
    --> n : ℕ;  w : Symm3 f;  s : ℕ;  h : s < 6;  y : Y  ⊢ F n (pr s y) = F n y
    have:t n•pr s y=pr s (t n•y):=by interval_cases s <;> rfl
    simp only [F,this,w s h,sy s h]
def den (f:Y→ℝ) (y:Y):=∑j,cf j*(pd (dir j) f y*pd (dir j) f y)+UU y*f y*f y
lemma Bd {f} (h:Nice f):Has (den f) (BB f f):=by
  have i:=fun j (_:j∈Finset.univ)=>(im2 (h.d (dir j)) (h.d (dir j))).const_mul (cf j)
  --> i : ∀ j ∈ Finset.univ, Integrable (fun x => cf j * (pd (dir j) f x * pd (dir j) f x)) volume
  exact Has.add ⟨integrable_finset_sum _ i,by rw [integral_finset_sum _ i];simp only [integral_const_mul,ip]⟩ ⟨im2 h.u h.l,rfl⟩
lemma gap3:∃g:Y→ℝ,LL g∧∀f,Nice f→0*ip f f≤BB f f+ip f g^2:=by
  obtain ⟨w,g,G,_,H⟩:=gap1.p (gap1.p gap1)
  --> w : LocallyIntegrable (fun p => 4 / 3 - 8 / 3 * ‖p.1‖⁻¹ + (4 / 3 - 8 / 3 * ‖p.2.1‖⁻¹ + (4 / 3 - 8 / 3 * ‖p.2.2‖⁻¹))) volume
  --> g : Space × Space × Space → ℝ;  G : LL g;  left✝ : ip g g = 1
  --> H : ∀ (f : Space × Space × Space → ℝ), ContDiff ℝ (↑⊤) f → HasCompactSupport f → ∫ (x : Space × Space × Space), f x * f x ≤ (∫ (x : Space × Space × Space), dn (Sum.elim (fun i => (ee i, 0)) fun j => (0, Sum.elim (fun i => (ee i, 0)) (fun j => (0, ee j)) j)) (fun p => 4 / 3 - 8 / 3 * ‖p.1‖⁻¹ + (4 / 3 - 8 / 3 * ‖p.2.1‖⁻¹ + (4 / 3 - 8 / 3 * ‖p.2.2‖⁻¹))) f x) + (∫ (x : Space × Space × Space), f x * g x) ^ 2
  refine ⟨g,G,fun f h=>cut G 0 h fun f s c _=>?_⟩
  --> f✝ : Y → ℝ;  h : Nice f✝;  f : Y → ℝ;  s : ContDiff ℝ (↑⊤) f;  c : HasCompactSupport f
  --> x✝ : Symm3 f✝ → Symm3 f
  have n:=nic s c
  --> n : Nice f
  have B:=((Bd n).m (4/3)).add ⟨im2 n.l n.l,rfl⟩
  --> B : Has (fun y => 4 / 3 * den f y + f y * f y) (4 / 3 * BB f f + ∫ (y : Y), f y * f y)
  have:=(H f s c).trans (add_le_add (integral_mono (dni _ w s c) B.1 fun y=>by
    --> y : Space × Space × Space
    --> ⊢ dn (Sum.elim (fun i => (ee i, 0)) fun j => (0, Sum.elim (fun i => (ee i, 0)) (fun j => (0, ee j)) j)) (fun p => 4 / 3 - 8 / 3 * ‖p.1‖⁻¹ + (4 / 3 - 8 / 3 * ‖p.2.1‖⁻¹ + (4 / 3 - 8 / 3 * ‖p.2.2‖⁻¹))) f y ≤ 4 / 3 * den f y + f y * f y
    simp [dn,den,UU,Ve,Fintype.sum_prod_type,Fin.sum_univ_three,Fin.sum_univ_four,dir,cf]
    have a (k):=mul_self_nonneg (pd (ee k,ee k,ee k) f y)
    --> a : ∀ (k : Fin 3), 0 ≤ pd (ee k, ee k, ee k) f y * pd (ee k, ee k, ee k) f y  ⊢ (long)
    have b:0≤‖y.1-y.2.1‖⁻¹+‖y.1-y.2.2‖⁻¹+‖y.2.1-y.2.2‖⁻¹:=by positivity
    linear_combination 4/3*(9661/364340)*(a 0+a 1+a 2)+4/15*f y^2*b) le_rfl)
  --> this : ∫ (x : Space × Space × Space), f x * f x ≤ (∫ (x : Space × Space × Space), 4 / 3 * den f x + f x * f x) + (∫ (x : Space × Space × Space), f x * g x) ^ 2
  rw [B.2] at this;unfold ip;/-> this : … ≤ (4 / 3 * BB f f + ∫ (y : Y), f y * f y) + …  ⊢ 0 * ∫ (x : Y), f x * f x ≤ BB f f + (∫ (x : Y), f x * g x) ^ 2 -/ linarith [sq_nonneg (∫y,f y*g y)]
lemma temple {p h f} (o:Op p h) (n:ip h p<0) (a:Nice f):ip h h/ip h p*ip f f≤BB f f:=by
  obtain ⟨P,H,e⟩:=o;obtain ⟨g,G,k⟩:=gap3
  --> P : Nice p;  H : LL h;  e : ∀ (g : Y → ℝ), Nice g → BB p g = ip h g;  g : Y → ℝ;  G : LL g
  --> k : ∀ (f : Y → ℝ), Nice f → 0 * ip f f ≤ BB f f + ip f g ^ 2
  have z:ip p g≠0:=fun z=>by have:=k p P;rw [z,e p P] at this;/-> z : ip p g = 0;  this : 0 * ip p p ≤ ip h p + 0 ^ 2  ⊢ False -/ linarith
  obtain ⟨t,ht⟩:∃t,ip f g+t*ip p g=0:=⟨-ip f g/ip p g,by field_simp;/-> ⊢ ip f g * (1 + -1) = 0 -/ ring⟩
  have u:=k _ (a.a P t)
  --> u : (0 * ip (fun y => f y + t * p y) fun y => f y + t * p y) ≤ (BB (fun y => f y + t * p y) fun y => f y + t * p y) + ip (fun y => f y + t * p y) g ^ 2
  rw [ipl a.l P.l G,ht,Bl a P (a.a P t),Bc f,Bc p,Bl a P a,Bl a P P,Bc f p,e f a,e p P,zero_mul] at u
  --> u : 0 ≤ BB f f + t * ip h f + t * (ip h f + t * ip h p) + 0 ^ 2
  have c:=discrim_le_zero (a:=ip f f) (b:=2*ip h f) (c:=ip h h) fun t=>by
    --> ht : ip f g + t✝ * ip p g = 0;  u : 0 ≤ BB f f + t✝ * ip h f + t✝ * (ip h f + t✝ * ip h p) + 0 ^ 2
    --> ⊢ 0 ≤ ip f f * (t * t) + 2 * ip h f * t + ip h h
    have:=ipp fun y=>h y+t*f y
    --> this : 0 ≤ ip (fun y => h y + t * f y) fun y => h y + t * f y
    rw [ipx H a.l H a.l,ipc f h] at this;/-> this : 0 ≤ ip h h + t * (ip h f + ip h f) + t ^ 2 * ip f f -/ linarith
  --> c : discrim (ip f f) (2 * ip h f) (ip h h) ≤ 0
  rw [div_mul_eq_mul_div,div_le_iff_of_neg n];unfold discrim at c
  --> c : (2 * ip h f) ^ 2 - 4 * ip f f * ip h h ≤ 0  ⊢ BB f f * ip h p ≤ ip h h * ip f f
  linarith [mul_nonneg u (neg_nonneg.2 n.le),sq_nonneg (ip h f+t*ip h p)]
lemma prm (s):MeasurePreserving (pr s):=by
  have a:MeasurePreserving (pr 1):=(MeasurePreserving.id volume).prod Measure.measurePreserving_swap
  have b:MeasurePreserving (pr 4):=(measurePreserving_prodAssoc volume volume volume).comp Measure.measurePreserving_swap
  rcases s with _|_|_|_|_|s
  --> ⊢ MeasurePreserving (pr 0) volume volume
  exacts [.id _,a,a.comp b,b.comp b,b,b.comp a]
def Eqv (u:Wt→Y→ℝ):=∀a y,∀s<6,u (fun p=>a (pm s p)) y=u a (pr s y)
lemma Ge:Eqv GG:=by
  intro a y s h;unfold GG;congr 2
  --> a : Wt;  y : Y;  s : ℕ;  h : s < 6  ⊢ qq (fun p => a (pm s p)) y = qq a (pr s y)
  interval_cases s <;> simp [qq,s6,pm,pr,el,norm_sub_rev] <;> ring
lemma He:Eqv HG:=by
  intro a y s h;unfold HG;rw [Ge a y s h];congr 1
  --> a : Wt;  y : Y;  s : ℕ;  h : s < 6
  --> ⊢ be (fun p => a (pm s p)) 6 - qq (be fun p => a (pm s p)) y + VV y = be a 6 - qq (be a) (pr s y) + VV (pr s y)
  interval_cases s <;> simp [qq,s6,pm,pr,el,Ve,be,nb,norm_sub_rev] <;> ring
def Sy (u:Wt→Y→ℝ) (i:ℕ) (y:Y):=∑s∈R6,u (wt i s) y
lemma Syi {u} (e:Eqv u) (i y) {s} (h:s<6):Sy u i (pr s y)=Sy u i y:=by
  have k (y):Sy u i y=∑s∈R6,u (ww i) (pr s y):=Finset.sum_congr rfl fun s h=>e (ww i) y s (Finset.mem_range.1 h)
  obtain ⟨x,y,z⟩:=y
  --> x y z : Space  ⊢ Sy u i (pr s (x, y, z)) = Sy u i (x, y, z)
  interval_cases s <;> simp only [k,s6,pr] <;> ring
lemma Syh {u v} (a:Eqv u) (b:Eqv v) {i j} {m:Wt} (h:∀s<6,Has (fun y=>u (wt i 0) y*v (wt j s) y) (CC*m s)):Has (fun y=>Sy u i y*Sy v j y) (6*CC*∑s∈R6,m s):=by
  have e (y s) (h:s<6):u (wt i s) y=u (ww i) (pr s y):=a (ww i) y s h
  have k:Has (fun y=>u (ww i) y*Sy v j y) _:=(hsum h).c (fun y=>by rw [←Finset.mul_sum,e y 0 (by simp)];rfl) rfl
  --> k : Has (fun y => u (ww i) y * Sy v j y) (∑ p ∈ R6, CC * m p)
  have t {f v} (h:Has f v) (s):Has (fun y=>f (pr s y)) v:=⟨(prm s).integrable_comp_of_integrable h.1,by rw [←integral_map (prm s).aemeasurable (by rw [(prm s).map_eq];exact h.1.1),(prm s).map_eq,h.2]⟩
  exact (hsum (n:=6) fun s h=>(t k s).c (g:=fun y=>u (wt i s) y*Sy v j y) (fun y=>by rw [Syi b j y h,e y s h]) rfl).c (fun y=>(Finset.sum_mul ..).symm) (by simp only [s6];ring)
def Ph (u:Wt→Y→ℝ) (y:Y):=∑i∈.range size,cc i*Sy u i y
lemma Phh {u v} (a:Eqv u) (b:Eqv v) (m:ℕ→ℕ→Wt) (h:∀i<size,∀j<size,∀s<6,Has (fun y=>u (wt i 0) y*v (wt j s) y) (CC*m i j s)) (c:∀i<size,∀j<size,ip (Sy u i) (Sy v j)=ip (Sy u j) (Sy v i)):
 ip (Ph u) (Ph v)=6*CC*∑i∈.range size,cc i*(cc i*(∑s∈R6,m i i s)+2*∑j∈.range i,cc j*∑s∈R6,m i j s):=by
  have k:=fun i p j q=>Syh a b (h i p j q)
  --> k : ∀ i < size, ∀ j < size, Has (fun y => Sy u i y * Sy v j y) (6 * CC * ∑ s ∈ R6, m i j s)
  rw [←tri size cc (fun i j=>∑s∈R6,m i j s) fun i p j q=>mul_left_cancel₀ (by linarith [Cp]:6*CC≠0) ((k i p j q).2.symm.trans ((c i p j q).trans (k j q i p).2))]
  --> ⊢ ip (Ph u) (Ph v) = 6 * CC * ∑ i ∈ Finset.range size, ∑ j ∈ Finset.range size, cc i * (cc j * ∑ s ∈ R6, m i j s)
  refine ((hsum fun i p=>hsum fun j q=>(k i p j q).m (cc i*cc j)).c (fun y=>?_) ?_).2
  --> y : Y
  --> ⊢ ∑ p ∈ Finset.range size, ∑ p_1 ∈ Finset.range size, cc p * cc p_1 * (Sy u p y * Sy v p_1 y) = Ph u y * Ph v y
  · simp only [Ph,Finset.sum_mul_sum];congr! 2;/-> x✝¹ : ℕ;  a✝¹ : x✝¹ ∈ Finset.range size;  x✝ : ℕ;  a✝ : x✝ ∈ Finset.range size  ⊢ cc x✝¹ * cc x✝ * (Sy u x✝¹ y * Sy v x✝ y) = cc x✝¹ * Sy u x✝¹ y * (cc x✝ * Sy v x✝ y) -/ ring
  --> ⊢ ∑ p ∈ Finset.range size, ∑ p_1 ∈ Finset.range size, cc p * cc p_1 * (6 * CC * ∑ s ∈ R6, m p p_1 s) = …
  · simp only [s6];simp only [Finset.mul_sum];/-> ⊢ ∑ x ∈ Finset.range size, ∑ x_1 ∈ Finset.range size, cc x * cc x_1 * (6 * CC * (m x x_1 0 + m x x_1 1 + m x x_1 2 + m x x_1 3 + m x x_1 4 + m x x_1 5)) = ∑ x ∈ Finset.range size, ∑ i ∈ Finset.range size, 6 * CC * (cc x * (cc i * (m x i 0 + m x i 1 + m x i 2 + m x i 3 + m x i 4 + m x i 5))) -/ exact Finset.sum_congr rfl fun _ _=>Finset.sum_congr rfl fun _ _=>by ring
open Numerics
abbrev XX:=Fin 4→Space
def L0:XX≃ₗ[ℝ]Space×Y where
  toFun x:=((9661/393323:ℝ)•(x 0+x 1+x 2)+(364340/393323:ℝ)•x 3,(9661:ℝ)•(x 0-x 3),(9661:ℝ)•(x 1-x 3),(9661:ℝ)•(x 2-x 3))
  invFun p:=fun i=>p.1-(1/393323:ℝ)•(p.2.1+p.2.2.1+p.2.2.2)+(1/9661:ℝ)•![p.2.1,p.2.2.1,p.2.2.2,0] i
  map_add' x y:=by refine Prod.ext ?_ (Prod.ext ?_ (Prod.ext ?_ ?_)) <;> dsimp <;> module
  map_smul' x y:=by refine Prod.ext ?_ (Prod.ext ?_ (Prod.ext ?_ ?_)) <;> dsimp <;> module
  left_inv x:=by funext i;/-> i : Fin 4  ⊢ (fun p i => p.1 - (1 / 393323) • (p.2.1 + p.2.2.1 + p.2.2.2) + (1 / 9661) • ![p.2.1, p.2.2.1, p.2.2.2, 0] i) ((fun x => ((9661 / 393323) • (x 0 + x 1 + x 2) + (364340 / 393323) • x 3, 9661 • (x 0 - x 3), 9661 • (x 1 - x 3), 9661 • (x 2 - x 3))) x) i = x i -/ fin_cases i <;> simp <;> module
  right_inv p:=by refine Prod.ext ?_ (Prod.ext ?_ (Prod.ext ?_ ?_)) <;> simp <;> module
def L1:=L0.toContinuousLinearEquiv
lemma Le (x):L1 x=((9661/393323:ℝ)•(x 0+x 1+x 2)+(364340/393323:ℝ)•x 3,(9661:ℝ)•(x 0-x 3),(9661:ℝ)•(x 1-x 3),(9661:ℝ)•(x 2-x 3)):=rfl
lemma Li:∃c:ℝ,0<c∧∀f:Space×Y→ℝ,∫x,f (L1 x)=c*∫p,f p:=by
  let m:Measure (Space×Y):=.map L1 volume
  have:m.IsAddHaarMeasure:=L1.isAddHaarMeasure_map _
  refine ⟨m.addHaarScalarFactor volume,Measure.addHaarScalarFactor_pos_of_isAddHaarMeasure _ _,fun f=>?_⟩
  --> f : Space × Y → ℝ  ⊢ ∫ (x : XX), f (L1 x) = ↑(m.addHaarScalarFactor volume) * ∫ (p : Space × Y), f p
  have e:∫p,f p ∂m=∫x,f (L1 x):=L1.toHomeomorph.measurableEmbedding.integral_map f
  rw [←e];conv_lhs=>rw [m.isAddLeftInvariant_eq_smul volume]
  --> ⊢ ∫ (p : Space × Y), f p ∂m.addHaarScalarFactor volume • volume = …
  rw [integral_smul_nnreal_measure];/-> ⊢ m.addHaarScalarFactor volume • ∫ (x : Space × Y), f x ∂volume = … -/ rfl
def cm (F:Space×Y→ℝ):=∑k,ip (pd (ee k,0) F) (pd (ee k,0) F)
lemma en:∃c:ℝ,0<c∧∀F:Space×Y→ℝ,Sm F→HasCompactSupport F→(∫x,F (L1 x)^2)=c*ip F F∧Integrable (fun p:Space×Y=>den (fun y=>F (p.1,y)) p.2)∧particles.energy (fun x=>F (L1 x))=c*(48305*((∫p:Space×Y,den (fun y=>F (p.1,y)) p.2)-9/4*ip F F)+5/393323*cm F):=by
  obtain ⟨c,p,e⟩:=Li
  --> c : ℝ;  p : 0 < c;  e : ∀ (f : Space × Y → ℝ), ∫ (x : XX), f (L1 x) = c * ∫ (p : Space × Y), f p
  refine ⟨c,p,fun F s C=>?_⟩
  --> F : Space × Y → ℝ;  s : ContDiff ℝ (↑⊤) F;  C : HasCompactSupport F
  have d (v):=im2 (lld s C v) (lld s C v)
  --> d : ∀ (v : Space × Y), Integrable (fun x => pd v F x * pd v F x) volume
  have i:Integrable (fun p:Space×Y=>den (fun y=>F (p.1,y)) p.2):=by
    simp only [den,pd2 s,mul_assoc]
    --> ⊢ Integrable (fun p => ∑ x, cf x * (pd (0, dir x) F (p.1, p.2) * pd (0, dir x) F (p.1, p.2)) + UU p.2 * (F (p.1, p.2) * F (p.1, p.2))) volume
    exact (integrable_finset_sum _ fun j _=>(d _).const_mul _).add (liw (li2 Ul) s C)
  refine ⟨by simp only [sq];exact e fun p=>F p*F p,i,?_⟩
  --> ⊢ (particles.energy fun x => F (L1 x)) = c * (48305 * ((∫ (p : Space × Y), den (fun y => F (p.1, y)) p.2) - 9 / 4 * ip F F) + 5 / 393323 * cm F)
  have j:=(im2 (llc s C) (llc s C)).const_mul (9/4)
  --> j : Integrable (fun x => 9 / 4 * (F x * F x)) volume
  unfold cm ip
  --> ⊢ … = c * (48305 * (… - 9 / 4 * ∫ (x : Space × Y), F x * F x) + 5 / 393323 * ∑ k, ∫ (x : Space × Y), pd (ee k, 0) F x * pd (ee k, 0) F x)
  rw [←integral_finset_sum _ fun k _=>d _,←integral_const_mul (9/4),←integral_sub i j,←integral_const_mul,←integral_const_mul,←integral_add (by exact (i.sub j).const_mul _) ((integrable_finset_sum _ fun k _=>d _).const_mul _),←e,Particles.energy]
  --> ⊢ ∫ (x : Fin 4 → Space), kinetic particles.mass (fun x => F (L1 x)) x + particles.potential x * F (L1 x) ^ 2 = ∫ (x : XX), 48305 * (den (fun y => F ((L1 x).1, y)) (L1 x).2 - 9 / 4 * (F (L1 x) * F (L1 x))) + 5 / 393323 * ∑ i, pd (ee i, 0) F (L1 x) * pd (ee i, 0) F (L1 x)
  congr 1;ext x
  --> x : Fin 4 → Space
  --> ⊢ kinetic particles.mass (fun x => F (L1 x)) x + particles.potential x * F (L1 x) ^ 2 = 48305 * (den (fun y => F ((L1 x).1, y)) (L1 x).2 - 9 / 4 * (F (L1 x) * F (L1 x))) + 5 / 393323 * ∑ i, pd (ee i, 0) F (L1 x) * pd (ee i, 0) F (L1 x)
  have v:particles.potential x=48305*VV (L1 x).2:=by
    have u (i:Fin 4):Finset.Iio i=Finset.univ.filter (· < i):=by ext;/-> ⊢ a✝ ∈ Finset.Iio i ↔ a✝ ∈ {x | x < i} -/ simp
    simp only [particles,moving,u,Finset.sum_filter,Fin.sum_univ_four,Ve,Le,←smul_sub,sub_sub_sub_cancel_right,norm_smul]
    simp [nuclearRepulsion,norm_sub_rev];/-> ⊢ ‖x 0 - x 1‖⁻¹ + (‖x 0 - x 2‖⁻¹ + ‖x 1 - x 2‖⁻¹) + (-10 / ‖x 0 - x 3‖ + -10 / ‖x 1 - x 3‖ + -10 / ‖x 2 - x 3‖) = 48305 * (-2 / (9661 * ‖x 0 - x 3‖) - 2 / (9661 * ‖x 1 - x 3‖) - 2 / (9661 * ‖x 2 - x 3‖) + (‖x 0 - x 1‖⁻¹ * 9661⁻¹ + ‖x 0 - x 2‖⁻¹ * 9661⁻¹ + ‖x 1 - x 2‖⁻¹ * 9661⁻¹) / 5) -/ ring
  have f (v):fderiv ℝ (fun x=>F (L1 x)) x v=pd (L1 v) F (L1 x):=pde (s.comp L1.contDiff) s (by simp)
  have g (i k):L1 (Pi.single i (EuclideanSpace.single k 1))=(![9661,9661,9661,364340] i/393323:ℝ)•((ee k,0):Space×Y)+(![9661,9661,9661,-9661] i:ℝ)•((0,dir (i,k)):Space×Y):=by
    fin_cases i <;> simp [Le,dir,ee]
  simp only [kinetic,f,g,v,den,pd2 s,UU,Prod.mk.eta]
  --> ⊢ ∑ x_1, ∑ x_2, pd ((![9661, 9661, 9661, 364340] x_1 / 393323) • (ee x_2, 0) + ![9661, 9661, 9661, -9661] x_1 • (0, dir (x_1, x_2))) F (L1 x) ^ 2 / (2 * particles.mass x_1) + 48305 * VV (L1 x).2 * F (L1 x) ^ 2 = 48305 * (∑ x_1, cf x_1 * (pd (0, dir x_1) F (L1 x) * pd (0, dir x_1) F (L1 x)) + (VV (L1 x).2 + 9 / 4) * F (L1 x) * F (L1 x) - 9 / 4 * (F (L1 x) * F (L1 x))) + …
  simp only [pd,map_add,map_smul,Fintype.sum_prod_type,Fin.sum_univ_four,Fin.sum_univ_three]
  have z (k):((0,dir (3,k)):Space×Y)=(0,dir (0,k))+(0,dir (1,k))+(0,dir (2,k)):=by simp [dir]
  simp only [z,map_add]
  simp [particles,moving,cf];ring
lemma low {e:ℝ} (h:∀f,Nice f→e*ip f f≤BB f f):48305*(e-9/4)∈lowerBounds (particles.energy '' {f|particles.IsState f}):=by
  rintro _ ⟨f,⟨s,C,_,n⟩,rfl⟩
  --> f : (Fin 4 → Space) → ℝ;  s : ContDiff ℝ (↑⊤) f;  C : HasCompactSupport f
  --> left✝ : particles.Allowed f;  n : ∫ (x : Fin 4 → Space), f x ^ 2 = 1
  --> ⊢ 48305 * (e - 9 / 4) ≤ particles.energy f
  obtain ⟨F,S,K,rfl⟩:∃F:Space×Y→ℝ,Sm F∧HasCompactSupport F∧f=fun x=>F (L1 x):=⟨f ∘ L1.symm,s.comp L1.symm.contDiff,C.comp_homeomorph L1.symm.toHomeomorph,by simp⟩
  --> ⊢ 48305 * (e - 9 / 4) ≤ particles.energy fun x => F (L1 x)
  obtain ⟨c,p,k⟩:=en;obtain ⟨a,i,b⟩:=k F S K
  --> c : ℝ;  p : 0 < c
  --> k : ∀ (F : Space × Y → ℝ), ContDiff ℝ (↑⊤) F → HasCompactSupport F → ∫ (x : XX), F (L1 x) ^ 2 = c * ip F F ∧ Integrable (fun p => den (fun y => F (p.1, y)) p.2) volume ∧ (particles.energy fun x => F (L1 x)) = c * (48305 * ((∫ (p : Space × Y), den (fun y => F (p.1, y)) p.2) - 9 / 4 * ip F F) + 5 / 393323 * cm F)
  --> a : ∫ (x : XX), F (L1 x) ^ 2 = c * ip F F
  --> i : Integrable (fun p => den (fun y => F (p.1, y)) p.2) volume
  --> b : (particles.energy fun x => F (L1 x)) = c * (48305 * ((∫ (p : Space × Y), den (fun y => F (p.1, y)) p.2) - 9 / 4 * ip F F) + 5 / 393323 * cm F)
  have j:=im2 (llc S K) (llc S K)
  --> j : Integrable (fun x => F x * F x) volume
  have l:e*ip F F≤∫p:Space×Y,den (fun y=>F (p.1,y)) p.2:=by
    rw [ip,fu i,fu j,←integral_const_mul]
    --> ⊢ ∫ (a : Space), e * ∫ (z : Y), F (a, z) * F (a, z) ≤ ∫ (x : Space) (z : Y), den (fun y => F ((x, z).1, y)) (x, z).2
    refine integral_mono (j.integral_prod_left.const_mul e) i.integral_prod_left fun r=>?_
    --> r : Space  ⊢ e * ∫ (z : Y), F (r, z) * F (r, z) ≤ ∫ (z : Y), den (fun y => F ((r, z).1, y)) (r, z).2
    have N:=nic (sm2 S r) (cs2 K r)
    --> N : Nice fun z => F (r, z)
    exact (h _ N).trans (Bd N).2.ge
  have m:0≤cm F:=Finset.sum_nonneg fun _ _=>ipp _
  rw [b];/-> ⊢ 48305 * (e - 9 / 4) ≤ c * (48305 * ((∫ (p : Space × Y), den (fun y => F (p.1, y)) p.2) - 9 / 4 * ip F F) + 5 / 393323 * cm F) -/ linear_combination 48305*c*l+5/393323*c*m+48305*(e-9/4)*(n.symm.trans a)
lemma wide {e n:ℝ} (h:0<e) (N:0<n):∃b:Space→ℝ,Sm b∧HasCompactSupport b∧ip b b=n∧∑k,ip (pd (ee k) b) (pd (ee k) b)<e*n:=by
  obtain ⟨b,s,c,o⟩:∃b:Space→ℝ,Sm b∧HasCompactSupport b∧b 0=1:=by
    let b:ContDiffBump (0:Space):=default
    exact ⟨b,b.contDiff,b.hasCompactSupport,b.one_of_mem_closedBall (by simpa using b.rIn_pos.le)⟩
  have p:0< ip b b:=(s.continuous.mul s.continuous).integral_pos_of_hasCompactSupport_nonneg_nonzero (x:=0) c.mul_left (fun _=>mul_self_nonneg _) (by simp [o])
  obtain ⟨u,U,l⟩:=exists_pos_mul_lt h ((∑k,ip (pd (ee k) b) (pd (ee k) b))/ip b b)
  --> u : ℝ;  U : 0 < u;  l : (∑ k, ip (pd (ee k) b) (pd (ee k) b)) / ip b b * u < e
  obtain ⟨t,T,rfl⟩:∃t>0,t^2=u:=⟨_,sqrt_pos.2 U,sq_sqrt U.le⟩
  obtain ⟨a,A⟩:∃a:ℝ,a^2=n*t^3/ip b b:=⟨_,sq_sqrt (by positivity)⟩
  have k (a:ℝ) (f:Space→ℝ):ip (fun x=>a*f (t•x)) (fun x=>a*f (t•x))=a^2/t^3*ip f f:=by
    simp only [ip,mul_mul_mul_comm a _ a,integral_const_mul]
    --> ⊢ a * a * ∫ (a : Space), f (t • a) * f (t • a) = a ^ 2 / t ^ 3 * ∫ (x : Space), f x * f x
    rw [Measure.integral_comp_smul_of_nonneg volume (fun x=>f x*f x) t (hR:=T.le)];simp;/-> ⊢ a * a * ((t ^ 3)⁻¹ * ∫ (x : Space), f x * f x) = a ^ 2 / t ^ 3 * ∫ (x : Space), f x * f x -/ ring
  have S:Sm fun x=>b (t•x):=by fun_prop
  have d (v):pd v (fun x=>a*b (t•x))=fun x=>(a*t)*pd v b (t•x):=by ext x;/-> x : Space  ⊢ pd v (fun x => a * b (t • x)) x = a * t * pd v b (t • x) -/ rw [pdm S,pds s,mul_assoc]
  refine ⟨fun x=>a*b (t•x),by fun_prop,(c.comp_smul T.ne').mul_left,by rw [k,A];field_simp,lt_of_eq_of_lt ?_ (mul_lt_mul_of_pos_right l N)⟩
  --> ⊢ ∑ k, ip (pd (ee k) fun x => a * b (t • x)) (pd (ee k) fun x => a * b (t • x)) = (∑ k, ip (pd (ee k) b) (pd (ee k) b)) / ip b b * t ^ 2 * n
  simp only [d,k,←Finset.mul_sum,mul_pow,A];/-> ⊢ n * t ^ 3 / ip b b * t ^ 2 / t ^ 3 * ∑ i, ip (pd (ee i) b) (pd (ee i) b) = (∑ i, ip (pd (ee i) b) (pd (ee i) b)) / ip b b * t ^ 2 * n -/ field_simp
lemma up {f:Y→ℝ} {e:ℝ} (s:Sm f) (C:HasCompactSupport f) (y:Symm3 f) (h:BB f f<e*ip f f) (P:0< ip f f):∃g,particles.IsState g∧particles.energy g<48305*(e-9/4):=by
  obtain ⟨c,p,k⟩:=en
  --> c : ℝ;  p : 0 < c
  --> k : ∀ (F : Space × Y → ℝ), ContDiff ℝ (↑⊤) F → HasCompactSupport F → ∫ (x : XX), F (L1 x) ^ 2 = c * ip F F ∧ Integrable (fun p => den (fun y => F (p.1, y)) p.2) volume ∧ (particles.energy fun x => F (L1 x)) = c * (48305 * ((∫ (p : Space × Y), den (fun y => F (p.1, y)) p.2) - 9 / 4 * ip F F) + 5 / 393323 * cm F)
  obtain ⟨b,sb,cb,n,l⟩:=wide (sub_pos.2 ((div_lt_iff₀ P).2 h)) (by positivity:0<1/(c*ip f f))
  --> b : Space → ℝ;  sb : ContDiff ℝ (↑⊤) b;  cb : HasCompactSupport b;  n : ip b b = 1 / (c * ip f f)
  --> l : ∑ k, ip (pd (ee k) b) (pd (ee k) b) < (e - BB f f / ip f f) * (1 / (c * ip f f))
  have S:Sm fun p:Space×Y=>b p.1*f p.2:=by fun_prop
  have K:HasCompactSupport fun p:Space×Y=>b p.1*f p.2:=.intro (IsCompact.prod cb C) fun p h=>by
    --> p : Space × Y;  h : p ∉ tsupport b ×ˢ tsupport f  ⊢ b p.1 * f p.2 = 0
    by_contra z;/-> z : ¬b p.1 * f p.2 = 0  ⊢ False -/ exact h ⟨subset_tsupport _ (left_ne_zero_of_mul z),subset_tsupport _ (right_ne_zero_of_mul z)⟩
  obtain ⟨a,_,w⟩:=k _ S K
  --> a : ∫ (x : XX), (b (L1 x).1 * f (L1 x).2) ^ 2 = c * ip (fun p => b p.1 * f p.2) fun p => b p.1 * f p.2
  --> left✝ : Integrable (fun p => den (fun y => b (p.1, y).1 * f (p.1, y).2) p.2) volume
  --> w : (particles.energy fun x => b (L1 x).1 * f (L1 x).2) = c * (48305 * ((∫ (p : Space × Y), den (fun y => b (p.1, y).1 * f (p.1, y).2) p.2) - 9 / 4 * ip (fun p => b p.1 * f p.2) fun p => b p.1 * f p.2) + 5 / 393323 * cm fun p => b p.1 * f p.2)
  refine ⟨fun x=>b (L1 x).1*f (L1 x).2,⟨S.comp L1.contDiff,K.comp_homeomorph L1.toHomeomorph,?_,by rw [a,ipt,n];field_simp⟩,?_⟩
  --> ⊢ particles.Allowed fun x => b (L1 x).1 * f (L1 x).2
  · intro i j u v x
    --> i j : Fin 4;  u : i ≠ j;  v : ![0, 0, 0, 1] i = ![0, 0, 0, 1] j;  x : Fin 4 → Space
    --> ⊢ (fun x => b (L1 x).1 * f (L1 x).2) (x ∘ ⇑(Equiv.swap i j)) = if ![0, 0, 0, 1] i ∈ [0] then (fun x => b (L1 x).1 * f (L1 x).2) x else -(fun x => b (L1 x).1 * f (L1 x).2) x
    have y1:=y 1 (by simp) (L1 x).2;have y2:=y 2 (by simp) (L1 x).2;have y5:=y 5 (by simp) (L1 x).2
    --> y1 : f (pr 1 (L1 x).2) = f (L1 x).2;  y2 : f (pr 2 (L1 x).2) = f (L1 x).2
    --> y5 : f (pr 5 (L1 x).2) = f (L1 x).2
    simp only [pr,Le] at y1 y2 y5
    --> y1 : f (9661 • (x 0 - x 3), 9661 • (x 2 - x 3), 9661 • (x 1 - x 3)) = f (9661 • (x 0 - x 3), 9661 • (x 1 - x 3), 9661 • (x 2 - x 3))
    --> y2 : f (9661 • (x 1 - x 3), 9661 • (x 0 - x 3), 9661 • (x 2 - x 3)) = f (9661 • (x 0 - x 3), 9661 • (x 1 - x 3), 9661 • (x 2 - x 3))
    --> y5 : f (9661 • (x 2 - x 3), 9661 • (x 1 - x 3), 9661 • (x 0 - x 3)) = f (9661 • (x 0 - x 3), 9661 • (x 1 - x 3), 9661 • (x 2 - x 3))
    fin_cases i <;> fin_cases j <;> simp at u v <;> simp [Le,Equiv.swap_apply_def,y1,y2,y5] <;> left <;> congr 1 <;> module
  --> ⊢ (particles.energy fun x => b (L1 x).1 * f (L1 x).2) < 48305 * (e - 9 / 4)
  have d (r y):den (fun y=>b r*f y) y=b r*b r*den f y:=by simp only [den,pdm s,Fintype.sum_prod_type,Fin.sum_univ_four,Fin.sum_univ_three];ring
  have m (v:Space):pd (v,0) (fun p:Space×Y=>b p.1*f p.2)=fun p=>pd v b p.1*f p.2:=by
    ext ⟨r,y⟩;rw [←pd1 S];/-> r : Space;  y : Y  ⊢ pd v (fun x => b (x, y).1 * f (x, y).2) r = pd v b (r, y).1 * f (r, y).2 -/ simp only [mul_comm _ (f y),pdm sb]
  rw [w];simp only [d,cm,m,ipt,←Finset.sum_mul]
  --> ⊢ c * (48305 * ((∫ (p : Space × Y), b p.1 * b p.1 * den f p.2) - 9 / 4 * (ip b b * ip f f)) + 5 / 393323 * ((∑ i, ip (pd (ee i) b) (pd (ee i) b)) * ip f f)) < 48305 * (e - 9 / 4)
  rw [Measure.volume_eq_prod,integral_prod_mul (fun r=>b r*b r) (den f),(Bd (nic s C)).2,←ip,n]
  --> ⊢ c * (48305 * (1 / (c * ip f f) * BB f f - 9 / 4 * (1 / (c * ip f f) * ip f f)) + …) < 48305 * (e - 9 / 4)
  generalize ∑k,ip (pd (ee k) b) (pd (ee k) b)=z at *
  --> z : ℝ;  l : z < (e - BB f f / ip f f) * (1 / (c * ip f f))
  --> ⊢ c * (… + 5 / 393323 * (z * ip f f)) < 48305 * (e - 9 / 4)
  field_simp at l ⊢;/-> l : z * ip f f ^ 2 * c < e * ip f f - BB f f  ⊢ 48305 * (BB f f * 4 - ip f f * 9) * 393323 + z * ip f f ^ 2 * c * 4 * 5 < ip f f * 48305 * 393323 * (e * 4 - 9) -/ linarith
lemma bounds {p h} (o:Op p h) (y:Symm3 p) {e:ℝ} (z:e<0) (u:ip h p<e*ip p p):48305*(ip h h/ip h p-9/4)≤quantity∧quantity<48305*(e-9/4):=by
  have T:=fun f=>@temple p h f o (by nlinarith [ipp p])
  --> T : ∀ (f : Y → ℝ), Nice f → ip h h / ip h p * ip f f ≤ BB f f
  have l:=low T
  --> l : 48305 * (ip h h / ip h p - 9 / 4) ∈ lowerBounds (particles.energy '' {f | particles.IsState f})
  obtain ⟨f,s,c,y,k⟩:∃f:Y→ℝ,Sm f∧HasCompactSupport f∧Symm3 f∧BB f f<e*ip f f:=by
    by_contra! k
    --> k : ∀ (f : Y → ℝ), ContDiff ℝ (↑⊤) f → HasCompactSupport f → Symm3 f → e * ip f f ≤ BB f f  ⊢ False
    have z (f:Y→ℝ):ip f 0=0:=by simp [ip]
    have:=cut (g:=0) MemLp.zero e o.1 fun f s c w=>by simpa [z] using k f s c (w y)
    --> this : e * ip p p ≤ BB p p + ip p 0 ^ 2
    rw [z,o.2.2 p o.1] at this;/-> this : e * ip p p ≤ ip h p + 0 ^ 2 -/ linarith
  obtain ⟨g,a,b⟩:=up s c y k ((ipp f).lt_of_ne fun z=>by have:=T f (nic s c);rw [←z] at this k;/-> k : BB f f < e * 0;  z : 0 = ip f f;  this : ip h h / ip h p * 0 ≤ BB f f  ⊢ False -/ linarith)
  --> g : (Fin 4 → Space) → ℝ;  a : particles.IsState g;  b : particles.energy g < 48305 * (e - 9 / 4)
  exact ⟨le_csInf ⟨_,g,a,rfl⟩ l,(csInf_le ⟨_,l⟩ ⟨g,a,rfl⟩).trans_lt b⟩
theorem main : Facts → Claim (-124228.963310) ∧ ¬Claim (-124228.963263) := by
  rintro ⟨P,S,U,L,_⟩
  --> P : ∀ i < size, ∀ s < 6, 0 < wt i s 0 + wt i s 3 + wt i s 4 ∧ 0 < nd 2 (wt i s 0) (wt i s 1) (wt i s 2) (wt i s 3) (wt i s 4) (wt i s 5) ∧ 0 < nD (wt i s 0) (wt i s 1) (wt i s 2) (wt i s 3) (wt i s 4) (wt i s 5)
  --> S : 0 < tS;  U : 48305 * (tH / tS - 9 / 4) < -124228.963263
  --> L : -124228.963310 < 48305 * (tM / tH - 9 / 4);  right✝ : True
  have P:∀i<size,∀s<6,PD (wt i s):=fun i a s b=>P i (by simpa using a) s (by simpa using b)
  have S:0<tS:=S
  have U:48305*(tH/tS-9/4)< -124228.963263:=U
  have L:-124228.963310<48305*(tM/tH-9/4):=L
  have O (i) (h:i<size):Op (Sy GG i) (Sy HG i):=by
    have:=Os (fun _=>1) 6 fun s k=>Go (P i h s k)
    --> this : Op (fun y => ∑ i_1 ∈ R6, 1 * GG (wt i i_1) y) fun y => ∑ i_1 ∈ R6, 1 * HG (wt i i_1) y
    simp only [one_mul] at this;/-> this : Op (fun y => ∑ x ∈ R6, GG (wt i x) y) fun y => ∑ x ∈ R6, HG (wt i x) y -/ exact this
  have a:_=6*CC*tS:=Phh Ge Ge eS (fun i p j q s r=>mS (P i p 0 (by simp)) (P j q s r)) fun _ _ _ _=>ipc _ _
  --> a : ip (Ph GG) (Ph GG) = 6 * CC * tS
  have c:_=6*CC*tM:=Phh He He eM (fun i p j q s r=>mM (P i p 0 (by simp)) (P j q s r)) fun _ _ _ _=>ipc _ _
  --> c : ip (Ph HG) (Ph HG) = 6 * CC * tM
  have b:_=6*CC*tH:=Phh He Ge eH (fun i p j q s r=>mH (P i p 0 (by simp)) (P j q s r)) fun i p j q=>by rw [←(O i p).2.2 _ (O j q).1,Bc,(O j q).2.2 _ (O i p).1]
  --> b : ip (Ph HG) (Ph GG) = 6 * CC * tH
  have C:0<6*CC:=by linarith [Cp]
  have B:=bounds (p:=Ph GG) (h:=Ph HG) (Os cc size O) (fun s h y=>by simp only [Ph,Syi Ge _ _ h]) (e:= -124228.963263/48305+9/4) (by norm_num) (by
    --> ⊢ ip (Ph HG) (Ph GG) < (-124228.963263 / 48305 + 9 / 4) * ip (Ph GG) (Ph GG)
    rw [a,b,←div_lt_iff₀ (mul_pos C S),mul_div_mul_left _ _ C.ne'];/-> ⊢ tH / tS < -124228.963263 / 48305 + 9 / 4 -/ linarith)
  --> B : 48305 * (ip (Ph HG) (Ph HG) / ip (Ph HG) (Ph GG) - 9 / 4) ≤ quantity ∧ quantity < 48305 * (-124228.963263 / 48305 + 9 / 4 - 9 / 4)
  rw [b,c,mul_div_mul_left _ _ C.ne'] at B
  --> B : 48305 * (tM / tH - 9 / 4) ≤ quantity ∧ quantity < 48305 * (-124228.963263 / 48305 + 9 / 4 - 9 / 4)
  unfold Claim;/-> ⊢ -124228.963310 ≤ quantity ∧ ¬-124228.963263 ≤ quantity -/ exact ⟨by linarith [B.1],by linarith [B.2]⟩
```
